# Energy of the cluster CH₄BeO₂: bounds proved in Lean

## Problem

I want rigorous lower and upper bounds on the ground-state energy of the cluster CH₄BeO₂, in hartree. It has 30 electrons, whose total spin is free. The Hamiltonian is the nonrelativistic Coulomb one, with fixed point nuclei, and the energy includes their repulsion. The Lean file below gives their positions in bohr.

## Result

The exact value is between -220.6182 and -204.4633. The bounds differ by 7.3% of the size of the lower one.

## The claim in Lean 4

```lean
import Mathlib

open MeasureTheory

abbrev Space := EuclideanSpace ℝ (Fin 3)

/-- `N` quantum particles: their masses, their potential energy, and a condition on their wave function. -/
structure Particles (N : ℕ) where
  mass : Fin N → ℝ
  potential : (Fin N → Space) → ℝ
  Allowed : ((Fin N → Space) → ℝ) → Prop

def Particles.IsState {N : ℕ} (S : Particles N) (ψ : (Fin N → Space) → ℝ) : Prop :=
  ContDiff ℝ (⊤ : ℕ∞) ψ ∧ HasCompactSupport ψ ∧ S.Allowed ψ ∧ ∫ x, ψ x ^ 2 = 1

noncomputable def kinetic {N : ℕ} (mass : Fin N → ℝ) (ψ : (Fin N → Space) → ℝ)
    (x : Fin N → Space) : ℝ :=
  ∑ i, ∑ k, fderiv ℝ ψ x (Pi.single i (EuclideanSpace.single k 1)) ^ 2 / (2 * mass i)

noncomputable def Particles.energy {N : ℕ} (S : Particles N) (ψ : (Fin N → Space) → ℝ) : ℝ :=
  ∫ x, (kinetic S.mass ψ x + S.potential x * ψ x ^ 2)

noncomputable def Particles.groundEnergy {N : ℕ} (S : Particles N) : ℝ :=
  sInf (S.energy '' {ψ | S.IsState ψ})

/-- The Pauli principle for electrons, of which the first `up` have spin up and the rest spin down. -/
def Pauli {N : ℕ} (up : ℕ) (ψ : (Fin N → Space) → ℝ) : Prop :=
  ∀ i j : Fin N, i ≠ j → (i.val < up ↔ j.val < up) → ∀ x, ψ (x ∘ Equiv.swap i j) = -ψ x

/-- The Coulomb energy of electrons at `x`, among nuclei given as (charge, position). -/
noncomputable def coulomb {N : ℕ} (nuclei : List (ℝ × Space)) (x : Fin N → Space) : ℝ :=
  ∑ i, ((∑ j ∈ Finset.Iio i, 1 / ‖x i - x j‖) - (nuclei.map fun n => n.1 / ‖x i - n.2‖).sum)

/-- The Coulomb repulsion of the nuclei, with each pair counted once. -/
noncomputable def nuclearRepulsion : List (ℝ × Space) → ℝ
  | [] => 0
  | n :: rest => (rest.map fun m => n.1 * m.1 / ‖n.2 - m.2‖).sum + nuclearRepulsion rest

/-- `N` electrons, `up` of them with spin up, among fixed nuclei. -/
noncomputable def molecule (N up : ℕ) (nuclei : List (ℝ × Space)) : Particles N where
  mass _ := 1
  potential x := coulomb nuclei x + nuclearRepulsion nuclei
  Allowed := Pauli up

/-- The same particles, with a further condition on their wave function. -/
def Particles.restrict {N : ℕ} (S : Particles N) (P : ((Fin N → Space) → ℝ) → Prop) : Particles N :=
  { S with Allowed := fun ψ => S.Allowed ψ ∧ P ψ }

/-- The same particles, with `V` added to their potential energy. -/
def Particles.perturb {N : ℕ} (S : Particles N) (V : (Fin N → Space) → ℝ) : Particles N :=
  { S with potential := fun x => S.potential x + V x }

/-- The energy levels, by the min-max principle. They are counted from 0, with multiplicity. -/
noncomputable def Particles.level {N : ℕ} (S : Particles N) (k : ℕ) : ℝ :=
  sInf {E | ∃ ψ : Fin (k + 1) → (Fin N → Space) → ℝ, ∀ c : Fin (k + 1) → ℝ, ∑ a, c a ^ 2 = 1 →
    S.IsState (∑ a, c a • ψ a) ∧ S.energy (∑ a, c a • ψ a) ≤ E}

noncomputable def mean {N : ℕ} (f ψ : (Fin N → Space) → ℝ) : ℝ :=
  ∫ x, f x * ψ x ^ 2

/-- The value of `A` in the ground state, or its least value if there are several: the lower limit of
`A ψ` as the energy of `ψ` tends to the lowest. -/
noncomputable def Particles.groundValue {N : ℕ} (S : Particles N) (A : ((Fin N → Space) → ℝ) → ℝ) : ℝ :=
  sSup {a | ∃ ε > 0, ∀ ψ, S.IsState ψ → S.energy ψ ≤ S.groundEnergy + ε → a ≤ A ψ}

noncomputable def nuclei : List (ℝ × Space) :=
  [(4, !₂[-0.005, -1.488, -2.867]), (6, !₂[-0.003, 1.66, -1.534]), (8, !₂[0.019, -0.429, 0.013]),
   (8, !₂[-0.007, -0.092, 3.044]), (1, !₂[-0.018, -3.525, -4.324]), (1, !₂[-1.756, 2.768, -1.465]),
   (1, !₂[1.728, 2.8, -1.472]), (1, !₂[-0.012, -1.887, 3.475])]

noncomputable def quantity : ℝ :=
  (molecule 30 15 nuclei).groundEnergy

def Claim (bound : ℝ) : Prop :=
  bound ≤ quantity
```

## Numerical facts

These assertions were checked in ball arithmetic. The proof assumes them, as the proposition `Facts` about exact real numbers, with their definitions in the namespace `Numerics`. A body of `...` stands for an array in the certificate.

```python
bits = 64
def nB() -> Nat: ...
def nJ() -> Nat: ...
def nF() -> Nat: ...
def nb() -> Nat: ...
def nh() -> Nat: ...
def nM() -> Nat: ...
def nV() -> Nat: ...
def nL() -> Nat: ...
def nT() -> Nat: ...
def nR() -> Nat: ...
def nr() -> Nat: ...
def nE() -> Nat: ...
def nG() -> Nat: ...
def md(i: Nat) -> Nat: ...
def lv(i: Nat) -> Nat: ...
def bo(i: Nat, j: Nat) -> Nat: ...
def bn(i: Nat, j: Nat) -> Nat: ...
def ui(i: Nat, j: Nat) -> Nat: ...
def cid(i: Nat, j: Nat, k: Nat) -> Nat: ...
def jA(i: Nat) -> Nat: ...
def ni(i: Nat, j: Nat) -> Nat: ...
def kid(i: Nat, j: Nat, k: Nat, l: Nat) -> Nat: ...
def il(i: Nat, j: Nat) -> Nat: ...
def ih(i: Nat, j: Nat) -> Nat: ...
def ne(i: Nat) -> Nat: ...
def ns(i: Nat) -> Nat: ...
def rb(i: Nat) -> Nat: ...
def rk(i: Nat) -> Nat: ...
def rs(i: Nat) -> Nat: ...
def rc(i: Nat, j: Nat, k: Nat, l: Nat) -> Nat: ...
def near(i: Nat, j: Nat) -> Nat: ...
def mu() -> Real: ...
def ka() -> Real: ...
def eps() -> Real: ...
def e0() -> Real: ...
def u0(i: Nat, j: Nat) -> Real: ...
def cw(i: Nat, j: Nat) -> Real: ...
def ct(i: Nat, j: Nat) -> Real: ...
def cD(i: Nat) -> Real: ...
def cc(i: Nat) -> Real: ...
def cT(i: Nat) -> Real: ...
def fm(i: Nat, j: Nat, k: Nat, l: Nat) -> Real: ...
def fc(i: Nat, j: Nat, k: Nat, l: Nat) -> Real: ...
def ls0(i: Nat) -> Real: ...
def lw(i: Nat) -> Real: ...
def js0(i: Nat) -> Real: ...
def jo(i: Nat, j: Nat) -> Real: ...
def vf(i: Nat) -> Real: ...
def na(i: Nat) -> Real: ...
def nw(i: Nat) -> Real: ...
def nl(i: Nat) -> Real: ...
def ba0(i: Nat) -> Real: ...
def bz(i: Nat, j: Nat) -> Real: ...
def ha0(i: Nat) -> Real: ...
def hz(i: Nat, j: Nat) -> Real: ...
def hc(i: Nat, j: Nat) -> Real: ...
def chi(i: Nat, j: Nat) -> Real: ...
def ze(i: Nat, j: Nat) -> Real: ...
def Nn(i: Nat, j: Nat) -> Real: ...
def vv(i: Nat, j: Nat) -> Real: ...
def lo(i: Nat, j: Nat) -> Real: ...
def hh0(i: Nat) -> Real: ...
def xs(i: Nat, j: Nat) -> Real: ...
def db(i: Nat) -> Real: ...
def wb(i: Nat) -> Real: ...
def Cb(i: Nat) -> Real: ...
def C1(i: Nat) -> Real: ...
def bb(i: Nat) -> Real: ...
def ra(i: Nat) -> Real: ...
def re(i: Nat) -> Real: ...
# Gaussian integrals
PI = pi
def sq2(x: Real) -> Real:
    return x*x
def ps(x: Real) -> Real:
    return x if 0<x else 1
def tw(i: Nat, j: Nat) -> Nat:
    return 1 if j==i else 2
def g1(s: Real, z: Real, x: Real) -> Real:
    return exp(-s*sq2(x-z))
def gv(p: Real) -> Real:
    t = PI/p
    return t*sqrt(t)
def ov(p: Real, s: Real, d: Real) -> Real:
    t = 1/(p+s)
    return PI*t*sqrt(PI*t)*exp(-(p*s*t)*d)
def ov1(p: Real, c: Real, s: Real, z: Real) -> Real:
    t = 1/(p+s)
    return sqrt(PI*t)*g1(p*s*t,z,c)
hsp = sqrt(pi)/2
def ke(a: Real, d: Real) -> Real:
    return sqrt(a)*boys(0,a*d)/hsp if a*d<0.0000001 else erf(sqrt(a*d))/sqrt(d)
def m2(a: Real, p: Real, d: Real) -> Real:
    return 3*a-2*a*a*(d+3/(2*p))
def dmin(x: Real, y: Real, z: Real) -> Real:
    return max(0,max(x-z,z-y))
def dmax(x: Real, y: Real, z: Real) -> Real:
    return max(z-x,y-z)
def gmax(s: Real, z: Real, x: Real, y: Real) -> Real:
    return exp(-s*sq2(dmin(x,y,z)))
def gmin(s: Real, z: Real, x: Real, y: Real) -> Real:
    return exp(-s*sq2(dmax(x,y,z)))
@table(8, 3)
def Rn(A: Nat, k: Nat) -> Real:
    return ((-0.005 if k==0 else -1.488 if k==1 else -2.867) if A==0 else (-0.003 if k==0 else 1.66 if k==1 else -1.534) if A==1 else (0.019 if k==0 else -0.429 if k==1 else 0.013) if A==2 else (-0.007 if k==0 else -0.092 if k==1 else 3.044) if A==3 else (-0.018 if k==0 else -3.525 if k==1 else -4.324) if A==4 else (-1.756 if k==0 else 2.768 if k==1 else -1.465) if A==5 else (1.728 if k==0 else 2.8 if k==1 else -1.472) if A==6 else (-0.012 if k==0 else -1.887 if k==1 else 3.475))
@table(8)
def Zn(A: Nat) -> Real:
    return (4 if A==0 else 6 if A==1 else 8 if A==2 else 8 if A==3 else 1 if A==4 else 1 if A==5 else 1 if A==6 else 1)
Enn = sum(Zn(B)*Zn(A)/sqrt((sq2(Rn(B,0)-Rn(A,0))+sq2(Rn(B,1)-Rn(A,1))+sq2(Rn(B,2)-Rn(A,2)))) for A in range(8) for B in range(A))
# Gaussian sums below 1/r
@table(24)
def ls(l: Nat) -> Real:
    return ps(ls0(l))
@table(39)
def nx(l: Nat) -> Real:
    return ps(na(l))
@table(nG()+1)
def rg(i: Nat) -> Real:
    return 0.0001*exp(0.000013*i)
def fe(r: Real) -> Real:
    return sum(lw(l)*exp(-(ls(l)/2)*(r*r)) for l in range(24))
def fn(r: Real) -> Real:
    return sum(nw(l)*exp(-nx(l)*(r*r)) for l in range(39))
assert all(0<=lw(l) for l in range(24)) and fe(0)*rg(0)<=1 and sum(lw(l)/(ls(l)/2) for l in range(24))<=rg(nG()) and all(fe(rg(i))*rg(i+1)<=1 for i in range(nG()))
assert all(0<=nw(l) for l in range(39)) and fn(0)*rg(0)<=1 and sum(nw(l)/nx(l) for l in range(39))<=rg(nG()) and all(fn(rg(i))*rg(i+1)<=1 for i in range(nG()))
assert rg(0)<=eps() and 1/rg(nG())<=e0() and all(1/rg(i)-fn(rg(i+1))<=eps()/sq2(rg(i+1))+e0() for i in range(nG()))
# Lattice of Gaussian features, and the four cores
TH = sqrt(pi)*(1+exp(-pi*pi))/(1-exp(-pi*pi))
def lz(l: Nat, i: Nat) -> Real:
    return (real(i)-1000)/sqrt(2*ls(l))
def dn(B: Nat, k: Nat) -> Nat:
    return bn(B%nB(),k) if B<nB()+23 else 0
@table(nB()+nB(), 3, md(2))
def dz(B: Nat, k: Nat, i: Nat) -> Real:
    return lz(lv(B%nB()),bo(B%nB(),k)+i)
@table(nB()+nB())
def ds(B: Nat) -> Real:
    return ls(lv(B%nB()))*(1 if B<nB() else 2)
@table(nb())
def ba(p: Nat) -> Real:
    return ps(ba0(p))
@table(4, 8)
def ua(A: Nat, i: Nat) -> Real:
    return ba(ui(A,i))
@table(4, 3)
def uz(A: Nat, k: Nat) -> Real:
    return bz(ui(A,0),k)
@table(4, 8, 8)
def uu(A: Nat, i: Nat, j: Nat) -> Real:
    return tw(i,j)*(u0(A,i)*u0(A,j))
def ug(A: Nat, s: Real, d: Real) -> Real:
    return sum(uu(A,i,j)*ov(ua(A,i)+ua(A,j),s,d) for i in range(8) for j in range(i+1))
@table(4)
def uN(A: Nat) -> Real:
    return ug(A,0,0)
@table(4, 8)
def un(A: Nat, i: Nat) -> Real:
    return u0(A,i)/sqrt(uN(A))
@table(4, nr())
def cs(A: Nat, r: Nat) -> Real:
    return ls(lv(cid(A,r,0)))
@table(4, nr(), 3)
def cz(A: Nat, r: Nat, k: Nat) -> Real:
    return lz(lv(cid(A,r,0)),bo(cid(A,r,0),k)+cid(A,r,k+1))
@table(4, nr())
def la(A: Nat, r: Nat) -> Real:
    return ug(A,cs(A,r),(sq2(uz(A,0)-cz(A,r,0))+sq2(uz(A,1)-cz(A,r,1))+sq2(uz(A,2)-cz(A,r,2))))/uN(A)
@table(4, nr())
def wt(A: Nat, r: Nat) -> Real:
    return cw(A,r)*ct(A,r)
def sv0(A: Nat, r: Nat, t: Nat) -> Real:
    return exp(-(cs(A,r)*cs(A,t)/(cs(A,r)+cs(A,t)))*(sq2(cz(A,r,0)-cz(A,t,0))+sq2(cz(A,r,1)-cz(A,t,1))+sq2(cz(A,r,2)-cz(A,t,2))))*ug(A,cs(A,r)+cs(A,t),(sq2(uz(A,0)-(cs(A,r)*cz(A,r,0)+cs(A,t)*cz(A,t,0))/(cs(A,r)+cs(A,t)))+sq2(uz(A,1)-(cs(A,r)*cz(A,r,1)+cs(A,t)*cz(A,t,1))/(cs(A,r)+cs(A,t)))+sq2(uz(A,2)-(cs(A,r)*cz(A,r,2)+cs(A,t)*cz(A,t,2))/(cs(A,r)+cs(A,t)))))/uN(A)-la(A,r)*la(A,t)
@table(4, nr(), nr())
def sv(A: Nat, r: Nat, t: Nat) -> Real:
    return sv0(A,r,t) if t<r+1 else 0
@table(4)
def ep(A: Nat) -> Real:
    return cT(A)*sum(wt(A,r)*sv(A,r,r) for r in range(nr()))
assert all(0<uN(A) and all(ui(A,i)<nb() and all(bz(ui(A,i),k)==uz(A,k) for k in range(3)) for i in range(8)) and all(0<=cw(A,r) and 0<=ct(A,r) and 0<la(A,r) and 0<sv(A,r,r) and cid(A,r,0)<nB() and all(cid(A,r,k+1)<bn(cid(A,r,0),k) for k in range(3)) for r in range(nr())) for A in range(4))
assert all(0<=cD(A) and cc(A)<cD(A) and 0<cT(A) and 1/cT(A)<=2*cD(A)-cc(A) and cc(A)+cT(A)*sum(tw(r,t)*(wt(A,r)*wt(A,t)*sv(A,r,t)**2) for r in range(nr()) for t in range(r+1))+((1+ep(A))**2+1)/(cD(A)-cc(A))*sum(tw(r,t)*(wt(A,r)*la(A,r)*(wt(A,t)*la(A,t))*sv(A,r,t)) for r in range(nr()) for t in range(r+1))<=sum(wt(A,r)*la(A,r)**2*(2-ct(A,r)+ep(A)) for r in range(nr())) for A in range(4))
assert all(0<=fm(B,i,j,l) and fm(B,i,j,l)+sum(cw(A,r) if cid(A,r,0)==B and cid(A,r,1)==i and cid(A,r,2)==j and cid(A,r,3)==l else 0 for A in range(4) for r in range(nr()))<=lw(lv(B))/TH**3 for B in range(nB()) for i in range(bn(B,0)) for j in range(bn(B,1)) for l in range(bn(B,2)))
assert all(lv(B)<24 and all(bo(B,k)+bn(B,k)<=2000 for k in range(3)) and all(lv(B)!=lv(C) or bo(B,1)+bn(B,1)<=bo(C,1) or bo(C,1)+bn(C,1)<=bo(B,1) or bo(B,2)+bn(B,2)<=bo(C,2) or bo(C,2)+bn(C,2)<=bo(B,2) for C in range(B)) for B in range(nB()))
@table(nB()+nB(), md(0), md(1), md(2))
def dc(B: Nat, i: Nat, j: Nat, l: Nat) -> Real:
    return ((fm(B,i,j,l)*fc(B,i,j,l)-sum(ep(A)/2*(wt(A,r)*la(A,r)) if cid(A,r,0)==B and cid(A,r,1)==i and cid(A,r,2)==j and cid(A,r,3)==l else 0 for A in range(4) for r in range(nr()))) if i<bn(B,0) and j<bn(B,1) and l<bn(B,2) else 0) if B<nB() else -fm(B-nB(),i,j,l)/2
# The one-body potential is a short fit plus a small difference
@table(nJ())
def js(j: Nat) -> Real:
    return ps(js0(j))
@table(nJ(), 3)
def jz(j: Nat, k: Nat) -> Real:
    return Rn(jA(j),k)+jo(j,k)
@table(nJ())
def zf(j: Nat) -> Real:
    return sum(Zn(A)*nl(A)*nw(l) if ni(A,l)==j else 0 for A in range(8) for l in range(39))
@table(nJ())
def jc(j: Nat) -> Real:
    return -zf(j)-(vf(j) if j<nF() else 0)
assert nF()<=nJ() and 0<ka() and all(0<nl(A) and all(ni(A,l)<nJ() and jA(ni(A,l))==A and js(ni(A,l))==nx(l)*(nl(A)*nl(A)) and all(jo(ni(A,l),k)==0 for k in range(3)) for l in range(39)) for A in range(8))
kT = 1/2-6*sum(Zn(A)*(eps()/nl(A)) for A in range(8))
mu1 = mu()+ka()+3/2*sum(Zn(A)*(e0()*nl(A)) for A in range(8))
def gx(a: Nat, k: Nat, s: Real, z: Real) -> Real:
    return exp(-s*sq2(max(0,2048-abs(z)))) if k==a else 1
def dx(a: Nat) -> Real:
    return sum(sum(gx(a,0,ds(B),dz(B,0,i))*sum(gx(a,1,ds(B),dz(B,1,j))*sum(abs(dc(B,i,j,l))*gx(a,2,ds(B),dz(B,2,l)) for l in range(dn(B,2))) for j in range(dn(B,1))) for i in range(dn(B,0))) for B in range(nB()+nB()))+sum(abs(jc(j))*(gx(a,0,js(j),jz(j,0))*gx(a,1,js(j),jz(j,1))*gx(a,2,js(j),jz(j,2))) for j in range(nJ()))
assert 0<=kT and all(mu1+dx(a)+dx(a)**2+sum(abs(vf(j))*(gx(a,0,js(j),jz(j,0))*gx(a,1,js(j),jz(j,1))*gx(a,2,js(j),jz(j,2))) for j in range(nF()))+1/100<=0 for a in range(3))
# Octree
@table(nL()+nT())
def hh(b: Nat) -> Real:
    return ps(hh0(b))
assert 0<nT() and hh(nL())==4096 and all(lo(nL(),k)==-2048 for k in range(3)) and all(sum(1 if kid(t,i,j,l)==b else 0 for t in range(nT()) for i in range(2) for j in range(2) for l in range(2))+(1 if nL()==b else 0)==1 for b in range(nL()+nT()))
assert all(kid(t,i,j,l)<nL()+nT() and hh(kid(t,i,j,l))==hh(nL()+t)/2 and lo(kid(t,i,j,l),0)==lo(nL()+t,0)+hh(nL()+t)/2*i and lo(kid(t,i,j,l),1)==lo(nL()+t,1)+hh(nL()+t)/2*j and lo(kid(t,i,j,l),2)==lo(nL()+t,2)+hh(nL()+t)/2*l for t in range(nT()) for i in range(2) for j in range(2) for l in range(2))
assert all(xs(k,il(k,b))==lo(b,k) and xs(k,ih(k,b))==lo(b,k)+hh(b) and il(k,b)<ne(k) and ih(k,b)<ne(k) for b in range(nL()) for k in range(3))
def gc(b: Nat, a: Nat, k: Nat, s: Real, z: Real) -> Real:
    return gmax(s,z,lo(b,k),lo(b,k)+hh(b))*(2*s*max(1,2*s*sq2(dmax(lo(b,k),lo(b,k)+hh(b),z))-1) if k==a else 1)
def curB(b: Nat, a: Nat, B: Nat) -> Real:
    @table(3, md(2))
    def f(k: Nat, i: Nat) -> Real:
        return gc(b,a,k,ds(B),dz(B,k,i)) if i<dn(B,k) else 0
    return sum(f(0,i)*sum(f(1,j)*sum(abs(dc(B,i,j,l))*f(2,l) for l in range(dn(B,2))) for j in range(dn(B,1))) for i in range(dn(B,0)))
def cur(b: Nat, a: Nat) -> Real:
    return sum(curB(b,a,B) for B in range(nB()+nB()))+sum(abs(jc(j))*(gc(b,a,0,js(j),jz(j,0))*gc(b,a,1,js(j),jz(j,1))*gc(b,a,2,js(j),jz(j,2))) for j in range(nJ()))
def dbad(b: Nat) -> Nat:
    n = ns(b)+1
    @table(nB()+nB(), 3, md(2), n)
    def f(B: Nat, k: Nat, i: Nat, x: Nat) -> Real:
        return g1(ds(B),dz(B,k,i),lo(b,k)+hh(b)/ns(b)*x) if i<dn(B,k) else 0
    @table(nJ(), 3, n)
    def g(j: Nat, k: Nat, x: Nat) -> Real:
        return g1(js(j),jz(j,k),lo(b,k)+hh(b)/ns(b)*x)
    t = db(b)-(cur(b,0)+cur(b,1)+cur(b,2))*(hh(b)/ns(b))**2/8
    def plane(z: Nat) -> Nat:
        @table(nB()+nB(), md(0), md(1))
        def f1(B: Nat, i: Nat, j: Nat) -> Real:
            return sum(dc(B,i,j,l)*f(B,2,l,z) for l in range(dn(B,2))) if i<dn(B,0) and j<dn(B,1) else 0
        def line(y: Nat) -> Nat:
            @table(nB()+nB(), md(0))
            def f2(B: Nat, i: Nat) -> Real:
                return sum(f(B,1,j,y)*f1(B,i,j) for j in range(dn(B,1))) if i<dn(B,0) else 0
            return sum(0 if abs(sum(f(B,0,i,x)*f2(B,i) for B in range(nB()+nB()) for i in range(dn(B,0)))+sum(jc(j)*(g(j,0,x)*g(j,1,y)*g(j,2,z)) for j in range(nJ())))<=t else 1 for x in range(n))
        return sum(line(y) for y in range(n))
    return sum(plane(z) for z in range(n))
assert all(0<ns(b) and dbad(b)==0 for b in range(nL()))
@table(nL(), 3, 6, nF())
def gl(b: Nat, k: Nat, x: Nat, j: Nat) -> Real:
    return (gmin(js(j),jz(j,k),lo(b,k)+hh(b)/6*x,lo(b,k)+hh(b)/6*x+hh(b)/6) if 0<vf(j) else gmax(js(j),jz(j,k),lo(b,k)+hh(b)/6*x,lo(b,k)+hh(b)/6*x+hh(b)/6))
@table(nL(), 6, 6, 6)
def UU(b: Nat, x: Nat, y: Nat, z: Nat) -> Real:
    return mu1+db(b)+wb(b)-sum(vf(j)*(gl(b,0,x,j)*gl(b,1,y,j)*gl(b,2,z,j)) for j in range(nF()))
@table(nL())
def Ab(b: Nat) -> Real:
    return sum(UU(b,x,y,z)+(UU(b,x,y,z)-bb(b))**2/(Cb(b)-UU(b,x,y,z)) for x in range(6) for y in range(6) for z in range(6))/216
@table(nL())
def fb(b: Nat) -> Real:
    return kT-(Cb(b)+C1(b))*hh(b)**2/9.79
assert all(0<wb(b) and 0<C1(b) and 0<=Cb(b)+C1(b) and 0<=fb(b) and all(UU(b,x,y,z)<Cb(b) for x in range(6) for y in range(6) for z in range(6)) for b in range(nL()))
# Faces
def sel(k: Nat, i: Nat, j: Nat, l: Nat) -> Nat:
    return i if k==0 else j if k==1 else l
assert all(rb(r)<nL() and rk(r)<3 and rs(r)<2 and 0<ra(r) and 0<re(r) and all(rc(r,i,j,l)<nL() and lo(rc(r,i,j,l),rk(r))+hh(rc(r,i,j,l))*(1-rs(r))==lo(rb(r),rk(r))+hh(rb(r))*rs(r) for i in range(2) for j in range(2) for l in range(2)) and (all(hh(rc(r,i,j,l))==hh(rb(r)) and all(k==rk(r) or lo(rc(r,i,j,l),k)==lo(rb(r),k) for k in range(3)) for i in range(2) for j in range(2) for l in range(2)) if rc(r,0,0,0)==rc(r,1,1,1) else all(hh(rc(r,i,j,l))==hh(rb(r))/2 and all(k==rk(r) or lo(rc(r,i,j,l),k)==lo(rb(r),k)+hh(rb(r))/2*sel(k,i,j,l) for k in range(3)) for i in range(2) for j in range(2) for l in range(2))) for r in range(nR()))
def cn(r: Nat, b: Nat) -> Nat:
    return sum(1 if rc(r,i,j,l)==b else 0 for i in range(2) for j in range(2) for l in range(2))
@table(nL(), nR())
def cnt(b: Nat, r: Nat) -> Nat:
    return cn(r,b)
assert all(sum((ra(r) if rb(r)==b and rs(r)==s else 0)+(re(r)*cnt(b,r)/8 if 1-rs(r)==s else 0) if rk(r)==k and (rb(r)==b or cnt(b,r)!=0) else 0 for r in range(nR()))<=2*fb(b)*hh(b) for b in range(nL()) for k in range(3) for s in range(2))
def Bv(r: Nat, b: Nat) -> Real:
    return real(1 if rb(r)==b else 0)-cnt(b,r)/8
assert all((rb(r)!=b and cnt(b,r)==0) or all((rb(r)!=c and cn(r,c)==0) or near(b,c)==1 for c in range(nL())) for b in range(nL()) for r in range(nR()))
def Km(b: Nat, c: Nat) -> Real:
    return sum(0 if rb(r)!=b and cnt(b,r)==0 else ra(r)*re(r)/(ra(r)+re(r))*(Bv(r,b)*Bv(r,c)) for r in range(nR())) if near(b,c)==1 else 0
@table(nL(), nb())
def pb(b: Nat, p: Nat) -> Real:
    return gv(ba(p))/8*((erf(sqrt(ba(p))*(lo(b,0)+hh(b)-bz(p,0)))-erf(sqrt(ba(p))*(lo(b,0)-bz(p,0))))*(erf(sqrt(ba(p))*(lo(b,1)+hh(b)-bz(p,1)))-erf(sqrt(ba(p))*(lo(b,1)-bz(p,1))))*(erf(sqrt(ba(p))*(lo(b,2)+hh(b)-bz(p,2)))-erf(sqrt(ba(p))*(lo(b,2)-bz(p,2)))))
@table(nL(), nM())
def zb(b: Nat, a: Nat) -> Real:
    return sum(ze(a,p)*pb(b,p) for p in range(nb()))
@table(nL(), nL())
def Kt(b: Nat, c: Nat) -> Real:
    return Km(b,c)+(tw(b,c)*(sum(zb(b,a)*zb(c,a) for a in range(nM()))-(hh(b)**3*Ab(b) if b==c else 0)) if c<b+1 else 0)
# Matrices in the Gaussian basis
@table(nb(), nb())
def pp(p: Nat, q: Nat) -> Real:
    return ba(p)+ba(q)
@table(nb(), nb(), 3)
def pc(p: Nat, q: Nat, k: Nat) -> Real:
    return (ba(p)*bz(p,k)+ba(q)*bz(q,k))/(ba(p)+ba(q))
@table(nb(), nb())
def pk(p: Nat, q: Nat) -> Real:
    return exp(-(ba(p)*ba(q)/(ba(p)+ba(q)))*(sq2(bz(p,0)-bz(q,0))+sq2(bz(p,1)-bz(q,1))+sq2(bz(p,2)-bz(q,2))))
@table(nb(), nb())
def Sm(p: Nat, q: Nat) -> Real:
    return pk(p,q)*gv(pp(p,q))
@table(2, nL())
def bw(t: Nat, b: Nat) -> Real:
    return (1/C1(b)-100) if t==0 else db(b)**2/wb(b)-1
def bxs(t: Nat, p: Real, x: Real, y: Real, z: Real) -> Real:
    r = sqrt(p)
    @table(3, nE())
    def f(k: Nat, e: Nat) -> Real:
        return erf(r*(xs(k,e)-(x if k==0 else y if k==1 else z))) if e<ne(k) else 0
    return sum(bw(t,b)*((f(0,ih(0,b))-f(0,il(0,b)))*(f(1,ih(1,b))-f(1,il(1,b)))*(f(2,ih(2,b))-f(2,il(2,b)))) for b in range(nL()))/8
@table(nb(), nb())
def G0(p: Nat, q: Nat) -> Real:
    return Sm(p,q)*(100+bxs(0,pp(p,q),pc(p,q,0),pc(p,q,1),pc(p,q,2))) if q<=p else 0
@table(nb(), nM())
def Gz(p: Nat, c: Nat) -> Real:
    return sum(G0(max(p,q),min(p,q))*ze(c,q) for q in range(nb()))
assert psd(nM(),lambda a,c: real(1 if a==c else 0)-sum(ze(a,p)*Gz(p,c) for p in range(nb()))+sum(1/(hh(b)**3*C1(b))*(zb(b,a)*zb(b,c)) for b in range(nL())))
assert psd(nL(),lambda b,c: Kt(b,c))
def o3(p: Nat, q: Nat, j: Nat) -> Real:
    return pk(p,q)*ov(pp(p,q),js(j),(sq2(pc(p,q,0)-jz(j,0))+sq2(pc(p,q,1)-jz(j,1))+sq2(pc(p,q,2)-jz(j,2))))
@table(nb(), nb())
def HM(p: Nat, q: Nat) -> Real:
    return Sm(p,q)*m2(ba(p),pp(p,q),(sq2(pc(p,q,0)-bz(p,0))+sq2(pc(p,q,1)-bz(p,1))+sq2(pc(p,q,2)-bz(p,2))))+sum(vf(j)*o3(p,q,j) for j in range(nF()))
def TV(p: Nat, q: Nat) -> Real:
    return sum(vf(j)*(o3(p,q,j)*m2(ba(p),pp(p,q)+js(j),(sq2((pp(p,q)*pc(p,q,0)+js(j)*jz(j,0))/(pp(p,q)+js(j))-bz(p,0))+sq2((pp(p,q)*pc(p,q,1)+js(j)*jz(j,1))/(pp(p,q)+js(j))-bz(p,1))+sq2((pp(p,q)*pc(p,q,2)+js(j)*jz(j,2))/(pp(p,q)+js(j))-bz(p,2))))) for j in range(nF()))
def TT(p: Nat, q: Nat) -> Real:
    return Sm(p,q)*(m2(ba(p),pp(p,q),(sq2(pc(p,q,0)-bz(p,0))+sq2(pc(p,q,1)-bz(p,1))+sq2(pc(p,q,2)-bz(p,2))))*m2(ba(q),pp(p,q),(sq2(pc(p,q,0)-bz(q,0))+sq2(pc(p,q,1)-bz(q,1))+sq2(pc(p,q,2)-bz(q,2))))+4*ba(p)**2*ba(q)**2*(3/(2*pp(p,q)**2)+((sq2(pc(p,q,0)-bz(p,0))+sq2(pc(p,q,1)-bz(p,1))+sq2(pc(p,q,2)-bz(p,2)))+(sq2(pc(p,q,0)-bz(q,0))+sq2(pc(p,q,1)-bz(q,1))+sq2(pc(p,q,2)-bz(q,2)))-(sq2(bz(p,0)-bz(q,0))+sq2(bz(p,1)-bz(q,1))+sq2(bz(p,2)-bz(q,2))))/pp(p,q)))
@table(nF(), nF())
def vk(i: Nat, j: Nat) -> Real:
    return tw(i,j)*(vf(i)*vf(j)*exp(-(js(i)*js(j)/(js(i)+js(j)))*(sq2(jz(i,0)-jz(j,0))+sq2(jz(i,1)-jz(j,1))+sq2(jz(i,2)-jz(j,2)))))
@table(nF(), nF(), 3)
def vc(i: Nat, j: Nat, k: Nat) -> Real:
    return (js(i)*jz(i,k)+js(j)*jz(j,k))/(js(i)+js(j))
@table(nF(), nF())
def vs(i: Nat, j: Nat) -> Nat:
    return 0 if abs(vk(i,j))<0.000001 else 1
verr = sum(abs(vk(i,j)) if vs(i,j)==0 else 0 for i in range(nF()) for j in range(i+1))
def VV(p: Nat, q: Nat) -> Real:
    return verr*Sm(p,q)+pk(p,q)*sum(0 if vs(i,j)==0 else vk(i,j)*ov(pp(p,q),js(i)+js(j),(sq2(pc(p,q,0)-vc(i,j,0))+sq2(pc(p,q,1)-vc(i,j,1))+sq2(pc(p,q,2)-vc(i,j,2)))) for i in range(nF()) for j in range(i+1))
def DB(p: Nat, q: Nat, B: Nat) -> Real:
    t = 1/(pp(p,q)+ds(B))
    w = sqrt(PI*t)
    e = pp(p,q)*ds(B)*t
    @table(3, md(2))
    def f(k: Nat, i: Nat) -> Real:
        return w*g1(e,dz(B,k,i),pc(p,q,k)) if i<dn(B,k) else 0
    return sum(f(0,i)*sum(f(1,j)*sum(dc(B,i,j,l)*f(2,l) for l in range(dn(B,2))) for j in range(dn(B,1))) for i in range(dn(B,0)))
@table(nb(), nb())
def H0(p: Nat, q: Nat) -> Real:
    return (pk(p,q)*sum(DB(p,q,B) for B in range(nB()+nB()))+sum((jc(j)+3*zf(j))*o3(p,q,j) for j in range(nJ()))-3*sum(Zn(A)*(Sm(p,q)*ke(pp(p,q),(sq2(pc(p,q,0)-Rn(A,0))+sq2(pc(p,q,1)-Rn(A,1))+sq2(pc(p,q,2)-Rn(A,2))))) for A in range(8))-Sm(p,q)*(mu()+1+bxs(1,pp(p,q),pc(p,q,0),pc(p,q,1),pc(p,q,2)))-VV(p,q)/ka()) if q<=p else 0
@table(nb(), nb())
def H1(p: Nat, q: Nat) -> Real:
    return H0(max(p,q),min(p,q))+HM(p,q)-(TT(p,q)+2*TV(p,q))/ka()
@table(4, nb())
def uc(A: Nat, p: Nat) -> Real:
    return sum(un(A,i) if ui(A,i)==p else 0 for i in range(8))
@table(4, nM())
def ux(A: Nat, a: Nat) -> Real:
    return sum(uc(A,p)*sum(Sm(p,q)*chi(a,q) for q in range(nb())) for p in range(nb()))
@table(nM(), nb())
def Xi(a: Nat, p: Nat) -> Real:
    return mu()*chi(a,p)-sum(cD(A)*ux(A,a)*uc(A,p) for A in range(4))+sum(Nn(a,c)*ze(c,p) for c in range(nM()))
@table(nb(), nM())
def Sz(p: Nat, c: Nat) -> Real:
    return sum(Sm(p,q)*ze(c,q) for q in range(nb()))
@table(nM(), nM())
def Bm(a: Nat, c: Nat) -> Real:
    return sum(chi(a,p)*Sz(p,c) for p in range(nb()))
@table(nV(), nb())
def om(r: Nat, p: Nat) -> Real:
    return sum(vv(r,a)*ze(a,p) for a in range(nM()))
@table(nV(), nM())
def vB(r: Nat, a: Nat) -> Real:
    return sum(Bm(a,c)*vv(r,c) for c in range(nM()))
@table(nb(), nM())
def Y1(p: Nat, c: Nat) -> Real:
    return sum(H1(p,q)*chi(c,q) for q in range(nb()))
@table(nb(), nM())
def Y2(p: Nat, c: Nat) -> Real:
    return sum(HM(p,q)*Xi(c,q) for q in range(nb()))
@table(nb(), nM())
def Y3(p: Nat, c: Nat) -> Real:
    return sum(Sm(p,q)*Xi(c,q) for q in range(nb()))
assert psd(nM(),lambda a,c: Bm(a,c)-1/2*real(1 if a==c else 0))
assert psd(nM(),lambda a,c: sum(chi(a,p)*Y1(p,c) for p in range(nb()))+2/ka()*sum(chi(a,p)*Y2(p,c) for p in range(nb()))-1/ka()*sum(Xi(a,p)*Y3(p,c) for p in range(nb()))+sum(cD(A)*(ux(A,a)*ux(A,c)) for A in range(4))+sum(vB(r,a)*vB(r,c) for r in range(nV())))
Elo = show(Enn+30*mu()-2*sum(sum(om(r,p)*sum(Sm(p,q)*om(r,q) for q in range(nb())) for p in range(nb())) for r in range(nV()))+sum(cc(A)-2*cD(A) for A in range(4))-sum(fm(B,i,j,l)*fc(B,i,j,l)**2/2 for B in range(nB()) for i in range(bn(B,0)) for j in range(bn(B,1)) for l in range(bn(B,2))))
# Hartree-Fock upper bound
@table(nh())
def ha(p: Nat) -> Real:
    return ps(ha0(p))
@table(nh(), nh(), 3)
def hP(p: Nat, q: Nat, k: Nat) -> Real:
    return (ha(p)*hz(p,k)+ha(q)*hz(q,k))/(ha(p)+ha(q))
@table(nh(), nh())
def hS(p: Nat, q: Nat) -> Real:
    return exp(-(ha(p)*ha(q)/(ha(p)+ha(q)))*(sq2(hz(p,0)-hz(q,0))+sq2(hz(p,1)-hz(q,1))+sq2(hz(p,2)-hz(q,2))))*gv(ha(p)+ha(q))
@table(nh(), nh())
def hI(p: Nat, q: Nat) -> Real:
    return 1/(ha(p)+ha(q))
@table(15, 15)
def hG(a: Nat, c: Nat) -> Real:
    return sum(hc(a,p)*sum(hS(p,q)*hc(c,q) for q in range(nh())) for p in range(nh()))
@table(15, 15)
def hL(i: Nat, e: Nat) -> Real:
    return real(1 if i==e else 0)-sum(sum(hG(i,c)*hL(j,c) for c in range(15))/sum(hL(j,a)*sum(hG(a,c)*hL(j,c) for c in range(15)) for a in range(15))*hL(j,e) for j in range(i))
@table(15)
def hN(j: Nat) -> Real:
    return sum(hL(j,a)*sum(hG(a,c)*hL(j,c) for c in range(15)) for a in range(15))
assert all(0<hN(j) for j in range(15))
@table(15, nh())
def hQ(i: Nat, p: Nat) -> Real:
    return sum(hL(i,a)*hc(a,p) for a in range(15))/sqrt(hN(i))
@table(nh(), nh())
def hD(p: Nat, q: Nat) -> Real:
    return sum(hQ(i,p)*hQ(i,q) for i in range(15))
def eri(p: Nat, q: Nat, r: Nat, s: Nat) -> Real:
    return hS(p,q)*hS(r,s)*ke(1/(hI(p,q)+hI(r,s)),(sq2(hP(p,q,0)-hP(r,s,0))+sq2(hP(p,q,1)-hP(r,s,1))+sq2(hP(p,q,2)-hP(r,s,2))))
Eup = show(Enn+2*sum(hD(p,q)*(hS(p,q)*m2(ha(p),ha(p)+ha(q),(sq2(hP(p,q,0)-hz(p,0))+sq2(hP(p,q,1)-hz(p,1))+sq2(hP(p,q,2)-hz(p,2))))-sum(Zn(A)*(hS(p,q)*ke(ha(p)+ha(q),(sq2(hP(p,q,0)-Rn(A,0))+sq2(hP(p,q,1)-Rn(A,1))+sq2(hP(p,q,2)-Rn(A,2))))) for A in range(8))) for p in range(nh()) for q in range(nh()))+sum(tw(p,r)*sum(tw(p,q)*sum(tw(r,s)*((4*hD(p,q)*hD(r,s)-hD(p,r)*hD(q,s)-hD(p,s)*hD(q,r))*eri(p,q,r,s)) for s in range(r+1)) for q in range(p+1)) for p in range(nh()) for r in range(p+1))/2)
assert -220.6182<=Elo and Eup< -204.4633
assert all(B<23 or all(fm(B,i,j,l)==0 for i in range(bn(B,0)) for j in range(bn(B,1)) for l in range(bn(B,2))) for B in range(nB()))
```

The certificate's arrays, by value or by size: ui: 4 × 8; u0: 4 × 8; cid: 4 × 1600 × 4; cw: 4 × 1600; ct: 4 × 1600; cD = [4.863479198464106, 11.494062192671407, 20.761881990907224, 20.653250345367933]; cc = [1.2296077607346434, 1.734547083051947, 2.0541876751387482, 2.040184423338202]; cT = [0.11768374065181633, 0.04705090380929849, 0.025335970969124412, 0.02546712129695252]; fm: 36 × 10 × 15 × 23; fc: 36 × 10 × 15 × 23; lv: 36; bo: 36 × 3; bn: 36 × 3; md = [10, 15, 23]; ls0: 24; lw: 24; js0: 324; jA: 324; jo: 324 × 3; ni: 8 × 39; vf: 151; na: 39; nw: 39; nl = [0.5, 1.0, 1.0, 1.0, 0.25, 0.25, 0.25, 0.25]; ba0: 383; bz: 383 × 3; ha0: 158; hz: 158 × 3; hc: 15 × 158; chi: 136 × 383; ze: 136 × 383; Nn: 136 × 136; vv: 15 × 136; lo: 8217 × 3; hh0: 8217; kid: 1027 × 2 × 2 × 2; xs: 3 × 109; il: 3 × 7190; ih: 3 × 7190; ne = [71, 106, 109]; ns: 7190; db: 7190; wb: 7190; Cb: 7190; C1: 7190; bb: 7190; rb: 17559; rk: 17559; rs: 17559; rc: 17559 × 2 × 2 × 2; ra: 17559; re: 17559; near: 7190 × 7190; mu = -0.54; ka = 0.22; eps = 0.00019578574208978008; e0 = 8e-05; nB = 36; nJ = 324; nF = 151; nb = 383; nh = 158; nM = 136; nV = 15; nL = 7190; nT = 1027; nR = 17559; nr = 1600; nE = 109; nG = 1650000.

The calls to `show` printed:

```text
[-220.6181156857565548168321 +/- 1.74e-14]
[-204.4633494882620729504730 +/- 4.77e-8]
```

## Proof

Comments that start with `-->` or `/->` are Lean's own output: what is new in the first goal and its hypotheses before the next tactic, apart from very long entries. In them, … is a subterm that hasn't changed since that goal or hypothesis was last shown.

```lean
-- Left out here: 22 repetitive declarations (f0, f1, f2, …, f21).
theorem Facts.f22 (F:Facts) :   (((-(220.6182 : ℝ)) ≤ Numerics.«Elo») ∧ (Numerics.«Eup» < (-(204.4633 : ℝ)))) := F.2.2.2.2.2.2.2.2.2.2.2.2.2.2.2.2.2.2.2.2.2.2.1
theorem Facts.f23 (F:Facts) :   (∀ «B» : ℕ, «B» < (Numerics.«nB») → ((«B» < (23 : ℕ)) ∨ (∀ «i» : ℕ, «i» < (Numerics.«bn» «B» (0 : ℕ)) → (∀ «j» : ℕ, «j» < (Numerics.«bn» «B» (1 : ℕ)) → (∀ «l» : ℕ, «l» < (Numerics.«bn» «B» (2 : ℕ)) → ((Numerics.«fm» «B» «i» «j» «l») = (0 : ℝ))))))) := F.2.2.2.2.2.2.2.2.2.2.2.2.2.2.2.2.2.2.2.2.2.2.2.1
section
open MeasureTheory Finset Function Numerics
open Real (exp exp_pos exp_add exp_le_exp)
open scoped Real
set_option maxHeartbeats 1000000
noncomputable section
namespace W
section
variable {E:Type} [NormedAddCommGroup E] {f g:E→ℝ}
@[fun_prop] def Dec (f:E→ℝ) : Prop := Continuous f ∧ ∃ C, ∀ x, |f x| ≤ C*exp (-‖x‖)
@[fun_prop] lemma Dec.cont (h:Dec f) : Continuous f := h.1
lemma Dec.ex (h:Dec f) : ∃ C≥0, ∀ x, |f x| ≤ C*exp (-‖x‖) := by
  obtain ⟨C,h⟩ := h.2
  --> C : ℝ;  h : ∀ (x : E), |f x| ≤ C * rexp (-‖x‖)
  exact ⟨C,(abs_nonneg (f 0)).trans (by simpa using h 0),h⟩
lemma Dec.bd (h:Dec f) : ∃ C, ∀ x, |f x| ≤ C := by
  obtain ⟨C,c,h⟩ := h.ex
  --> C : ℝ;  c : C ≥ 0;  h : ∀ (x : E), |f x| ≤ C * rexp (-‖x‖)
  exact ⟨C,fun x => (h x).trans (mul_le_of_le_one_right c (by simp))⟩
lemma Dec.of (h:Dec f) (e:∀ x, g x=f x) : Dec g := by rwa [funext e]
lemma Dec.bm (h:Dec f) (c:Continuous g) (b:∃ C, ∀ x, |g x| ≤ C) : Dec fun x => g x*f x := by
  obtain ⟨C,_,k⟩ := h.ex
  --> C : ℝ;  left✝ : C ≥ 0;  k : ∀ (x : E), |f x| ≤ C * rexp (-‖x‖)
  obtain ⟨D,b⟩ := b
  --> D : ℝ;  b : ∀ (x : E), |g x| ≤ D
  refine ⟨c.mul h.1,D*C,fun x => ?_⟩
  --> x : E  ⊢ |(fun x => g x * f x) x| ≤ D * C * rexp (-‖x‖)
  rw [abs_mul,mul_assoc]; /-> ⊢ |g x| * |f x| ≤ D * (C * rexp (-‖x‖)) -/ exact mul_le_mul (b x) (k x) (abs_nonneg _) ((abs_nonneg _).trans (b x))
@[fun_prop] lemma Dec.zero : Dec fun _:E => 0 := ⟨continuous_const,0,by simp⟩
@[fun_prop] lemma Dec.cm (c:ℝ) (h:Dec f) : Dec fun x => c*f x := h.bm continuous_const ⟨_,fun _ => le_rfl⟩
@[fun_prop] lemma Dec.mc (c:ℝ) (h:Dec f) : Dec fun x => f x*c := (h.cm c).of fun _ => by ring
@[fun_prop] lemma Dec.mul (h:Dec f) (k:Dec g) : Dec fun x => f x*g x := k.bm h.1 h.bd
@[fun_prop] lemma Dec.dc (c:ℝ) (h:Dec f) : Dec fun x => f x/c := h.mc c⁻¹
@[fun_prop] lemma Dec.neg (h:Dec f) : Dec fun x => -f x := (h.cm (-1)).of fun _ => by ring
@[fun_prop] lemma Dec.sq (h:Dec f) : Dec fun x => f x^2 := (h.mul h).of fun _ => by ring
@[fun_prop] lemma Dec.add (h:Dec f) (k:Dec g) : Dec fun x => f x+g x := by
  obtain ⟨C,a⟩ := h.2
  --> C : ℝ;  a : ∀ (x : E), |f x| ≤ C * rexp (-‖x‖)
  obtain ⟨D,b⟩ := k.2
  --> D : ℝ;  b : ∀ (x : E), |g x| ≤ D * rexp (-‖x‖)
  exact ⟨h.1.add k.1,C+D,fun x => by linarith [a x,b x,abs_add_le (f x) (g x)]⟩
@[fun_prop] lemma Dec.sub (h:Dec f) (k:Dec g) : Dec fun x => f x-g x := h.add k.neg
@[fun_prop] lemma Dec.sum {ι:Type} (s:Finset ι) {f:ι→E→ℝ} (h:∀ i, Dec (f i)) : Dec fun x => ∑ i∈s, f i x := …  -- left out, as it's much like another proof
lemma Dec.cs (h:Continuous f) (k:HasCompactSupport f) : Dec f := by
  obtain ⟨C,b⟩ := (k.mul_right (f':=fun x => exp ‖x‖)).exists_bound_of_continuous (h.mul (by fun_prop))
  --> C : ℝ;  b : ∀ (x : E), ‖(f * fun x => rexp ‖x‖) x‖ ≤ C
  refine ⟨h,C,fun x => ?_⟩
  --> x : E  ⊢ |f x| ≤ C * rexp (-‖x‖)
  rw [Real.exp_neg,le_mul_inv_iff₀ (exp_pos _)]; /-> ⊢ |f x| * rexp ‖x‖ ≤ C -/ simpa using b x
@[fun_prop] def Pol (f:E→ℝ) : Prop := Continuous f ∧ ∃ C, ∀ x, |f x| ≤ exp (C*(1+‖x‖))
@[fun_prop] lemma Pol.const (c:ℝ) : Pol fun _:E => c := ⟨continuous_const,|c|,fun x => by
  --> ⊢ |(fun x => c) x| ≤ rexp (|c| * (1 + ‖x‖))
  nlinarith [Real.add_one_le_exp (|c| *(1+‖x‖)),abs_nonneg c,norm_nonneg x]⟩
@[fun_prop] lemma Pol.mul (h:Pol f) (k:Pol g) : Pol fun x => f x*g x := by
  obtain ⟨C,a⟩ := h.2
  --> C : ℝ;  a : ∀ (x : E), |f x| ≤ rexp (C * (1 + ‖x‖))
  obtain ⟨D,b⟩ := k.2
  --> D : ℝ;  b : ∀ (x : E), |g x| ≤ rexp (D * (1 + ‖x‖))
  refine ⟨h.1.mul k.1,C+D,fun x => ?_⟩
  --> x : E  ⊢ |(fun x => f x * g x) x| ≤ rexp ((C + D) * (1 + ‖x‖))
  rw [abs_mul,add_mul,exp_add]; /-> ⊢ |f x| * |g x| ≤ rexp (C * (1 + ‖x‖)) * rexp (D * (1 + ‖x‖)) -/ gcongr <;> simp [*]
@[fun_prop] lemma Pol.add (h:Pol f) (k:Pol g) : Pol fun x => f x+g x := by
  obtain ⟨C,a⟩ := h.2
  --> C : ℝ;  a : ∀ (x : E), |f x| ≤ rexp (C * (1 + ‖x‖))
  obtain ⟨D,b⟩ := k.2
  --> D : ℝ;  b : ∀ (x : E), |g x| ≤ rexp (D * (1 + ‖x‖))
  refine ⟨h.1.add k.1,max C D+1,fun x => ?_⟩
  --> x : E  ⊢ |(fun x => f x + g x) x| ≤ rexp ((max C D + 1) * (1 + ‖x‖))
  have a : |f x| ≤ exp (max C D*(1+‖x‖)) := (a x).trans (by gcongr; /-> ⊢ C ≤ max C D -/ simp)
  have b : |g x| ≤ exp (max C D*(1+‖x‖)) := (b x).trans (by gcongr; /-> ⊢ D ≤ max C D -/ simp)
  have : 2 ≤ exp (1+‖x‖) := by linarith [Real.add_one_le_exp (1+‖x‖),norm_nonneg x]
  rw [add_mul,exp_add,one_mul]; /-> ⊢ |(fun x => f x + g x) x| ≤ rexp (max C D * (1 + ‖x‖)) * rexp (1 + ‖x‖) -/ nlinarith [abs_add_le (f x) (g x),exp_pos (max C D*(1+‖x‖))]
@[fun_prop] lemma Pol.sub (h:Pol f) (k:Pol g) : Pol fun x => f x-g x := by
  simpa [sub_eq_add_neg] using h.add ((Pol.const (-1)).mul k)
@[fun_prop] lemma Pol.sq (h:Pol f) : Pol fun x => f x^2 := by simpa [pow_two] using h.mul h
lemma Dec.ig [NormedSpace ℝ E] [FiniteDimensional ℝ E] [MeasurableSpace E] [BorelSpace E] {μ:Measure E} [μ.IsAddHaarMeasure] (h:Dec f) : Integrable f μ := by
  obtain ⟨C,c,k⟩ := h.ex
  --> C : ℝ;  c : C ≥ 0;  k : ∀ (x : E), |f x| ≤ C * rexp (-‖x‖)
  obtain ⟨n,hn⟩ := exists_nat_gt (Module.finrank ℝ E:ℝ)
  --> n : ℕ;  hn : ↑(Module.finrank ℝ E) < ↑n
  refine ((integrable_one_add_norm hn).const_mul (C*(exp 1*n.factorial))).mono' h.1.aestronglyMeasurable (.of_forall fun x => (k x).trans ?_)
  --> x : E  ⊢ C * rexp (-‖x‖) ≤ C * (rexp 1 * ↑n.factorial) * (1 + ‖x‖) ^ (-↑n)
  have := Real.pow_div_factorial_le_exp (1+‖x‖) (by positivity) n
  --> this : (1 + ‖x‖) ^ n / ↑n.factorial ≤ rexp (1 + ‖x‖)
  rw [mul_assoc]; gcongr
  --> ⊢ rexp (-‖x‖) ≤ rexp 1 * ↑n.factorial * (1 + ‖x‖) ^ (-↑n)
  rw [Real.rpow_neg (by positivity),Real.rpow_natCast,Real.exp_neg]
  --> ⊢ (rexp ‖x‖)⁻¹ ≤ rexp 1 * ↑n.factorial * ((1 + ‖x‖) ^ n)⁻¹
  rw [exp_add] at this
  --> this : (1 + ‖x‖) ^ n / ↑n.factorial ≤ rexp 1 * rexp ‖x‖
  field_simp at this ⊢; /-> this : (1 + ‖x‖) ^ n ≤ ↑n.factorial * rexp 1 * rexp ‖x‖  ⊢ (1 + ‖x‖) ^ n ≤ ↑n.factorial * rexp 1 * rexp ‖x‖ -/ linarith
end
/-- A function together with its integral. -/
def HI {E:Type} [MeasureSpace E] (f:E→ℝ) (a:ℝ) : Prop := Integrable f ∧ ∫ x, f x=a
section
variable {E:Type} [MeasureSpace E] {f g:E→ℝ} {a b:ℝ}
lemma HI.of (h:HI f a) (e:∀ x, g x=f x) (k:b=a) : HI g b := by rwa [funext e,k]
lemma HI.add (h:HI f a) (k:HI g b) : HI (fun x => f x+g x) (a+b) := ⟨h.1.add k.1,by rw [integral_add h.1 k.1,h.2,k.2]⟩
lemma HI.sub (h:HI f a) (k:HI g b) : HI (fun x => f x-g x) (a-b) := ⟨h.1.sub k.1,by rw [integral_sub h.1 k.1,h.2,k.2]⟩
lemma HI.cm (h:HI f a) (c:ℝ) : HI (fun x => c*f x) (c*a) := ⟨h.1.const_mul c,by rw [integral_const_mul,h.2]⟩
lemma HI.sum' {ι:Type} (s:Finset ι) {f:ι→E→ℝ} {a:ι→ℝ} (h:∀ i∈s, HI (f i) (a i)) : HI (fun x => ∑ i∈s, f i x) (∑ i∈s, a i) := …  -- left out, as it's much like another proof
lemma HI.sum {ι:Type} (s:Finset ι) {f:ι→E→ℝ} {a:ι→ℝ} (h:∀ i, HI (f i) (a i)) : HI (fun x => ∑ i∈s, f i x) (∑ i∈s, a i) := HI.sum' s fun i _ => h i
lemma HI.le (h:HI f a) (k:HI g b) (e:∀ x, f x ≤ g x) : a ≤ b := h.2 ▸ k.2 ▸ integral_mono h.1 k.1 e
lemma HI.nn (h:HI f a) (e:∀ x, 0 ≤ f x) : 0 ≤ a := h.2 ▸ integral_nonneg e
lemma HI.eq (h:HI f a) (k:HI g b) (e:∀ x, f x=g x) : a=b := by rw [←h.2,←k.2,funext e]
lemma hi (h:Integrable f) : HI f (∫ x, f x) := ⟨h,rfl⟩
lemma ic (e:∀ x, f x=g x) : ∫ x, f x=∫ x, g x := by rw [funext e]
end
lemma hs (f:Space→ℝ) (h:Dec f:=by fun_prop) : HI f (∫ x, f x) := hi h.ig
lemma sc {ι:Type} {s:Finset ι} {f g:ι→ℝ} (h:∀ i, f i=g i) : ∑ i∈s, f i=∑ i∈s, g i := by rw [funext h]
macro "sring" : tactic => `(tactic| ((repeat' refine sc fun _ => ?_); try ring))
def co (x:Space) (k:ℕ) : ℝ := if k=0 then x 0 else if k=1 then x 1 else x 2
@[simp] lemma co0 (x) : co x 0=x 0 := rfl
@[simp] lemma co1 (x) : co x 1=x 1 := rfl
@[simp] lemma co2 (x) : co x 2=x 2 := rfl
def dd (c d:ℕ→ℝ) : ℝ := sq2 (c 0-d 0)+sq2 (c 1-d 1)+sq2 (c 2-d 2)
lemma s2 (x) : sq2 x=x^2 := (pow_two x).symm
lemma dd0 (c d) : 0 ≤ dd c d := by simp only [dd,s2]; /-> ⊢ 0 ≤ (c 0 - d 0) ^ 2 + (c 1 - d 1) ^ 2 + (c 2 - d 2) ^ 2 -/ positivity
lemma ddc (c d) : dd c d=dd d c := by simp only [dd,s2]; /-> ⊢ (c 0 - d 0) ^ 2 + (c 1 - d 1) ^ 2 + (c 2 - d 2) ^ 2 = (d 0 - c 0) ^ 2 + (d 1 - c 1) ^ 2 + (d 2 - c 2) ^ 2 -/ ring
def r2 (c:ℕ→ℝ) (x:Space) := dd (co x) c
lemma r2e (c x) : r2 c x=(x 0-c 0)^2+(x 1-c 1)^2+(x 2-c 2)^2 := by simp [r2,dd,s2]
lemma r20 (c x) : 0 ≤ r2 c x := dd0 _ _
def pt (c:ℕ→ℝ) : Space := !₂[c 0,c 1,c 2]
lemma nsub (x y:Space) : ‖x-y‖=√(r2 (co y) x) := by simp [EuclideanSpace.norm_eq,Fin.sum_univ_three,r2e]
lemma npt (x:Space) (c) : ‖x-pt c‖=√(r2 c x) := nsub _ _
@[fun_prop] lemma Pol.co (k) : Pol fun x:Space => x k := ⟨by fun_prop,1,fun x => by
  have : |x k| ≤ ‖x‖ := PiLp.norm_apply_le x k
  linarith [Real.add_one_le_exp (1*(1+‖x‖))]⟩
@[fun_prop] lemma pr2 (c) : Pol fun x => r2 c x := by
  simp only [r2e]; have h := fun k t => ((Pol.co k).sub (.const t)).sq
  --> h : ∀ (k : Fin 3) (t : ℝ), Pol fun x => (x.ofLp k - t) ^ 2
  --> ⊢ Pol fun x => (x.ofLp 0 - c 0) ^ 2 + (x.ofLp 1 - c 1) ^ 2 + (x.ofLp 2 - c 2) ^ 2
  exact ((h _ _).add (h _ _)).add (h _ _)
@[fun_prop] lemma cr2 (c) : Continuous fun x => r2 c x := (pr2 c).1
def gs (a:ℝ) (c:ℕ→ℝ) (x:Space) := exp (-a*r2 c x)
lemma gs0 (a c x) : 0<gs a c x := exp_pos _
lemma gse (a c x) : gs a c x=g1 a (c 0) (x 0)*g1 a (c 1) (x 1)*g1 a (c 2) (x 2) := by
  simp only [gs,g1,r2e,s2,←exp_add]; congr 1; /-> ⊢ -a * ((x.ofLp 0 - c 0) ^ 2 + (x.ofLp 1 - c 1) ^ 2 + (x.ofLp 2 - c 2) ^ 2) = -a * (x.ofLp 0 - c 0) ^ 2 + -a * (x.ofLp 1 - c 1) ^ 2 + -a * (x.ofLp 2 - c 2) ^ 2 -/ ring
@[fun_prop] lemma cgs (a c) : Continuous (gs a c) := by unfold gs; /-> ⊢ Continuous fun x => rexp (-a * r2 c x) -/ fun_prop
lemma Pol.dec {f} (h:Pol f) {a} (p:0<a) (c) : Dec fun x => f x*gs a c x := by
  obtain ⟨C,k⟩ := h.2
  --> C : ℝ;  k : ∀ (x : Space), |f x| ≤ rexp (C * (1 + ‖x‖))
  refine ⟨h.1.mul (cgs _ _),exp (C+a*‖pt c‖^2+(C+1+2*a*‖pt c‖)^2/(4*a)-2*a*‖pt c‖^2),fun x => ?_⟩
  --> x : Space
  --> ⊢ |(fun x => f x * gs a c x) x| ≤ rexp (C + a * ‖pt c‖ ^ 2 + (C + 1 + 2 * a * ‖pt c‖) ^ 2 / (4 * a) - 2 * a * ‖pt c‖ ^ 2) * rexp (-‖x‖)
  rw [abs_mul,abs_of_pos (gs0 ..)]
  --> ⊢ |f x| * gs a c x ≤ …
  refine (mul_le_mul_of_nonneg_right (k x) (gs0 ..).le).trans ?_
  --> ⊢ rexp (C * (1 + ‖x‖)) * gs a c x ≤ …
  rw [gs,←exp_add,←exp_add,exp_le_exp]
  --> ⊢ C * (1 + ‖x‖) + -a * r2 c x ≤ … - 2 * a * ‖pt c‖ ^ 2 + -‖x‖
  have h1 := pow_le_pow_left₀ (abs_nonneg _) (abs_norm_sub_norm_le x (pt c)) 2
  --> h1 : |‖x‖ - ‖pt c‖| ^ 2 ≤ ‖x - pt c‖ ^ 2
  rw [npt,Real.sq_sqrt (r20 ..),sq_abs] at h1
  --> h1 : (‖x‖ - ‖pt c‖) ^ 2 ≤ r2 c x
  have : (C+1+2*a*‖pt c‖)*‖x‖-a*‖x‖^2 ≤ (C+1+2*a*‖pt c‖)^2/(4*a) := by
    rw [le_div_iff₀ (by positivity)]; /-> ⊢ ((C + 1 + 2 * a * ‖pt c‖) * ‖x‖ - a * ‖x‖ ^ 2) * (4 * a) ≤ (C + 1 + 2 * a * ‖pt c‖) ^ 2 -/ nlinarith [sq_nonneg (C+1+2*a*‖pt c‖-2*a*‖x‖)]
  nlinarith
lemma dgs {a} (p:0<a) (c) : Dec (gs a c) := by simpa using (Pol.const 1).dec p c
def mid (a b:ℝ) (c d:ℕ→ℝ) (k:ℕ) := (a*c k+b*d k)/(a+b)
lemma gmul {a b} (h:0<a+b) (c d x) : gs a c x*gs b d x=exp (-(a*b/(a+b))*dd c d)*gs (a+b) (mid a b c d) x := by
  simp only [gs,←exp_add,r2e,dd,s2,mid]; congr 1; field_simp; /-> ⊢ (-(a * ((x.ofLp 0 - c 0) ^ 2 + (x.ofLp 1 - c 1) ^ 2 + (x.ofLp 2 - c 2) ^ 2)) + -(b * ((x.ofLp 0 - d 0) ^ 2 + (x.ofLp 1 - d 1) ^ 2 + (x.ofLp 2 - d 2) ^ 2))) * (a + b) = -(a * b * ((c 0 - d 0) ^ 2 + (c 1 - d 1) ^ 2 + (c 2 - d 2) ^ 2)) + -((x.ofLp 0 * (a + b) - (a * c 0 + b * d 0)) ^ 2 + (x.ofLp 1 * (a + b) - (a * c 1 + b * d 1)) ^ 2 + (x.ofLp 2 * (a + b) - (a * c 2 + b * d 2)) ^ 2) -/ ring
lemma i3 (f:Fin 3→ℝ→ℝ) : ∫ x:Space, ∏ k, f k (x k)=∏ k, ∫ t, f k t := by
  rw [←integral_fintype_prod_volume_eq_prod,←(PiLp.volume_preserving_toLp (Fin 3)).integral_comp (MeasurableEquiv.toLp 2 _).measurableEmbedding]
lemma quart {p} (h:0<p) (a b c d e:ℝ) : ∫ x, (a+b*x+c*x^2+d*x^3+e*x^4)*exp (-p*x^2)=(a+c/(2*p)+3*e/(4*p^2))*√(π/p) := by
  have I (n:ℕ) : HI (fun x => x^n*exp (-p*x^2)) _ := hi (by simpa using integrable_rpow_mul_exp_neg_mul_sq h (s:=n) (by linarith [n.cast_nonneg (α:=ℝ)]))
  --> I : ∀ (n : ℕ), HI (fun x => x ^ n * rexp (-p * x ^ 2)) (∫ (x : ℝ), x ^ n * rexp (-p * x ^ 2))
  have R (n:ℕ) : n*(∫ x, x^(n-1)*exp (-p*x^2))-2*p*∫ x, x^(n+1)*exp (-p*x^2)=0 := by
    have k := ((I (n-1)).cm n).sub ((I (n+1)).cm (2*p))
    --> k : HI (fun x => ↑n * (x ^ (n - 1) * rexp (-p * x ^ 2)) - 2 * p * (x ^ (n + 1) * rexp (-p * x ^ 2))) ((↑n * ∫ (x : ℝ), x ^ (n - 1) * rexp (-p * x ^ 2)) - 2 * p * ∫ (x : ℝ), x ^ (n + 1) * rexp (-p * x ^ 2))
    rw [←k.2]
    --> ⊢ ∫ (x : ℝ), (fun x => ↑n * (x ^ (n - 1) * rexp (-p * x ^ 2)) - 2 * p * (x ^ (n + 1) * rexp (-p * x ^ 2))) x = 0
    exact integral_eq_zero_of_hasDerivAt_of_integrable (fun x => ((hasDerivAt_pow n x).mul ((hasDerivAt_pow 2 x).const_mul (-p)).exp).congr_deriv (by push_cast; ring)) k.1 (I n).1
  have Q (n:ℕ) : ∫ x, x^(n+1)*exp (-p*x^2)=n*(∫ x, x^(n-1)*exp (-p*x^2))/(2*p) := by
    rw [eq_div_iff (by positivity)]; /-> ⊢ (∫ (x : ℝ), x ^ (n + 1) * rexp (-p * x ^ 2)) * (2 * p) = ↑n * ∫ (x : ℝ), x ^ (n - 1) * rexp (-p * x ^ 2) -/ linarith [R n]
  refine (((((((I 0).cm a).add ((I 1).cm b)).add ((I 2).cm c)).add ((I 3).cm d)).add ((I 4).cm e)).of (fun x => by ring) ?_).2
  --> ⊢ … = ((((a * ∫ (x : ℝ), x ^ 0 * rexp (-p * x ^ 2)) + b * ∫ (x : ℝ), x ^ 1 * rexp (-p * x ^ 2)) + c * ∫ (x : ℝ), x ^ 2 * rexp (-p * x ^ 2)) + d * ∫ (x : ℝ), x ^ 3 * rexp (-p * x ^ 2)) + e * ∫ (x : ℝ), x ^ 4 * rexp (-p * x ^ 2)
  rw [Q 3,Q 2]; simp only [Nat.reduceSub]; rw [Q 1,Q 0]; simp only [Nat.reduceSub,pow_zero,one_mul,integral_gaussian]; push_cast; field_simp; /-> ⊢ 2 * (p * (a * 2 * p + c) * 4 + 2 * 3 * e) = 4 * (2 * (p * (a * 2 * p + b * 0 + c) + 0 * d) + 3 * e) -/ ring
lemma gve {p} (h:0<p) : gv p=√(π/p)^3 := by
  rw [pow_succ,Real.sq_sqrt (by positivity)]; /-> ⊢ gv p = π / p * √(π / p) -/ rfl
lemma mom {p} (h:0<p) (P A B a b c d) : HI (fun x => (a+b*r2 A x)*(c+d*r2 B x)*gs p P x)
    (gv p*((a+b*(dd P A+3/(2*p)))*(c+d*(dd P B+3/(2*p)))+b*d*(3/(2*p^2)+(dd P A+dd P B-dd A B)/p))) := by
  have o (P A B a b c d:ℝ) : ∫ x, (a+b*(x-A)^2)*(c+d*(x-B)^2)*g1 p P x=((a+b*((P-A)^2+1/(2*p)))*(c+d*((P-B)^2+1/(2*p)))+b*d*(1/(2*p^2)+2*(P-A)*(P-B)/p))*√(π/p) := by
    rw [←integral_add_right_eq_self _ P]
    --> ⊢ ∫ (x : ℝ), (a + b * (x + P - A) ^ 2) * (c + d * (x + P - B) ^ 2) * g1 p P (x + P) ∂volume = …
    refine (ic fun x => ?_).trans ((quart h ((a+b*(P-A)^2)*(c+d*(P-B)^2)) (2*b*(P-A)*(c+d*(P-B)^2)+2*d*(P-B)*(a+b*(P-A)^2)) (b*(c+d*(P-B)^2)+d*(a+b*(P-A)^2)+4*b*d*(P-A)*(P-B)) (2*b*d*(2*P-A-B)) (b*d)).trans (by ring))
    --> x : ℝ
    --> ⊢ … = ((a + b * (P - A) ^ 2) * (c + d * (P - B) ^ 2) + (2 * b * (P - A) * (c + d * (P - B) ^ 2) + 2 * d * (P - B) * (a + b * (P - A) ^ 2)) * x + (b * (c + d * (P - B) ^ 2) + d * (a + b * (P - A) ^ 2) + 4 * b * d * (P - A) * (P - B)) * x ^ 2 + 2 * b * d * (2 * P - A - B) * x ^ 3 + b * d * x ^ 4) * rexp (-p * x ^ 2)
    simp only [g1,s2,add_sub_cancel_right]; /-> ⊢ … * rexp (-p * x ^ 2) = … -/ ring
  have t (k l:Fin 3) := i3 fun m x => ((if m=k then a/3 else 1)+(if m=k then b else 0)*(x-A m)^2)*((if m=l then c/3 else 1)+(if m=l then d else 0)*(x-B m)^2)*g1 p (P m) x
  simp only [o] at t
  have q := fun k a b t => (Pol.const a).add ((Pol.const b).mul ((Pol.co k).sub (.const t)).sq)
  --> q : ∀ (k : Fin 3) (a b t : ℝ), Pol fun x => a + b * (x.ofLp k - t) ^ 2
  refine (HI.sum univ fun k => HI.sum univ fun l => ⟨Dec.ig ?_,t k l⟩).of (fun x => ?_) ?_
  --> k l : Fin 3
  --> ⊢ Dec fun x => ∏ x_1, ((if x_1 = k then a / 3 else 1) + (if x_1 = k then b else 0) * (x.ofLp x_1 - A ↑x_1) ^ 2) * ((if x_1 = l then c / 3 else 1) + (if x_1 = l then d else 0) * (x.ofLp x_1 - B ↑x_1) ^ 2) * g1 p (P ↑x_1) (x.ofLp x_1)
  · refine (((q k (a/3) b (A k)).mul (q l (c/3) d (B l))).dec h P).of fun x => ?_
    --> x : Space  ⊢ … = (a / 3 + b * (x.ofLp k - A ↑k) ^ 2) * (c / 3 + d * (x.ofLp l - B ↑l) ^ 2) * gs p P x
    fin_cases k <;> fin_cases l <;> simp [Fin.prod_univ_three,gse,-mul_eq_mul_right_iff] <;> ring
  --> x : Space
  --> ⊢ … = ∑ i, ∑ i_1, ∏ x_1, ((if x_1 = i then a / 3 else 1) + (if x_1 = i then b else 0) * (x.ofLp x_1 - A ↑x_1) ^ 2) * ((if x_1 = i_1 then c / 3 else 1) + (if x_1 = i_1 then d else 0) * (x.ofLp x_1 - B ↑x_1) ^ 2) * g1 p (P ↑x_1) (x.ofLp x_1)
  · simp [Fin.prod_univ_three,Fin.sum_univ_three,gse,r2e]; ring
  --> ⊢ gv p * … = ∑ i, ∑ i_1, ∏ x, (((if x = i then a / 3 else 1) + (if x = i then b else 0) * ((P ↑x - A ↑x) ^ 2 + 1 / (2 * p))) * ((if x = i_1 then c / 3 else 1) + (if x = i_1 then d else 0) * ((P ↑x - B ↑x) ^ 2 + 1 / (2 * p))) + ((if x = i then b else 0) * if x = i_1 then d else 0) * (1 / (2 * p ^ 2) + 2 * (P ↑x - A ↑x) * (P ↑x - B ↑x) / p)) * √(π / p)
  · rw [gve h]; generalize √(π/p)=s
    --> s : ℝ  ⊢ s ^ 3 * … = ∑ i, ∑ i_1, ∏ x, … * s
    simp [Fin.prod_univ_three,Fin.sum_univ_three,dd,s2]; ring
lemma igs {p} (h:0<p) (P) : HI (gs p P) (gv p) := (mom h P P P 1 0 1 0).of (by simp) (by simp)
lemma ove (p s d) : ov p s d=exp (-(p*s/(p+s))*d)*gv (p+s) := by simp only [ov,gv,mul_one_div]; /-> ⊢ PI / (p + s) * √(PI / (p + s)) * rexp (-(p * s / (p + s)) * d) = rexp (-(p * s / (p + s)) * d) * (PI / (p + s) * √(PI / (p + s))) -/ ring
lemma iov {p s} (h:0<p+s) (P C) : HI (fun x => gs p P x*gs s C x) (ov p s (dd P C)) := ((igs h _).cm _).of (gmul h _ _) (ove ..)
def kf (d u:ℝ) := ∫ t in (0:ℝ)..u, exp (-d*t^2)
lemma kfd (d u) : HasDerivAt (kf d) (exp (-d*u^2)) u := (Continuous.integral_hasStrictDerivAt (f:=fun t => exp (-d*t^2)) (by fun_prop) 0 u).hasDerivAt
lemma erfe (x) : erf x=2/√π*kf 1 x := by simp [erf,kf]
lemma kfs (c d u) : kf d (c*u)=c*kf (d*c^2) u := by
  have := intervalIntegral.mul_integral_comp_mul_left (f:=fun t => exp (-d*t^2)) (a:=0) (b:=u) (c:=c)
  --> this : c * ∫ (x : ℝ) in 0..u, rexp (-d * (c * x) ^ 2) = ∫ (x : ℝ) in c * 0..c * u, rexp (-d * x ^ 2)
  rw [mul_zero] at this; rw [kf,←this,kf]; congr 2; ext t; congr 1; /-> this : c * ∫ (x : ℝ) in 0..u, rexp (-d * (c * x) ^ 2) = ∫ (x : ℝ) in 0..c * u, rexp (-d * x ^ 2);  t : ℝ  ⊢ -d * (c * t) ^ 2 = -(d * c ^ 2) * t ^ 2 -/ ring
lemma kee {a d} (h:0<a) : ke a d=2/√π*kf d √a := by
  unfold ke; split_ifs with k
  --> k : a * d < 1e-7  ⊢ √a * boys 0 (a * d) / hsp = 2 / √π * kf d √a
  · have := kfs √a d 1
    --> this : kf d (√a * 1) = √a * kf (d * √a ^ 2) 1
    rw [mul_one,Real.sq_sqrt h.le,mul_comm d] at this
    --> this : kf d √a = √a * kf (a * d) 1
    rw [this]; simp only [boys,kf,hsp,mul_zero,pow_zero,one_mul]; /-> ⊢ (√a * ∫ (t : ℝ) in 0..1, rexp (-(a * d) * t ^ 2)) / (√π / 2) = 2 / √π * (√a * ∫ (t : ℝ) in 0..1, rexp (-(a * d) * t ^ 2)) -/ ring
  --> k : ¬a * d < 1e-7  ⊢ erf √(a * d) / √d = 2 / √π * kf d √a
  · have : 0<d := by by_contra! z; /-> z : d ≤ 0  ⊢ False -/ nlinarith
    rw [erfe,Real.sqrt_mul h.le,mul_comm √a,kfs,Real.sq_sqrt this.le,one_mul]; /-> ⊢ 2 / √π * (√d * kf d √a) / √d = 2 / √π * kf d √a -/ field_simp
section
variable {p:ℝ} (h:0<p)
include h
lemma ovd (d t) : HasDerivAt (fun t => gv p*kf d (t*√p/√(p+t^2))) (ov p (t^2) d) t := by
  have q : 0<p+t^2 := by positivity
  have := ((kfd d _).comp t (((hasDerivAt_id' t).mul_const √p).fun_div (((hasDerivAt_pow 2 t).const_add p).sqrt q.ne') (by positivity))).const_mul (gv p)
  --> this : HasDerivAt (fun y => gv p * (kf d ∘ fun y => y * √p / √(p + y ^ 2)) y) (gv p * (rexp (-d * (t * √p / √(p + t ^ 2)) ^ 2) * ((1 * √p * √(p + t ^ 2) - t * √p * (↑2 * t ^ (2 - 1) / (2 * √(p + t ^ 2)))) / √(p + t ^ 2) ^ 2))) t
  refine this.congr_deriv ?_
  --> ⊢ gv p * (rexp (-d * (t * √p / √(p + t ^ 2)) ^ 2) * ((1 * √p * √(p + t ^ 2) - t * √p * (↑2 * t ^ (2 - 1) / (2 * √(p + t ^ 2)))) / √(p + t ^ 2) ^ 2)) = ov p (t ^ 2) d
  have e : -d*(t*√p/√(p+t^2))^2= -(p*t^2/(p+t^2))*d := by rw [div_pow,mul_pow,Real.sq_sqrt h.le,Real.sq_sqrt q.le]; /-> ⊢ -d * (t ^ 2 * p / (p + t ^ 2)) = -(p * t ^ 2 / (p + t ^ 2)) * d -/ ring
  rw [ove,e,gve h,gve q,Real.sqrt_div' _ h.le,Real.sqrt_div' _ q.le]; push_cast
  --> ⊢ (√π / √p) ^ 3 * (rexp (-(p * t ^ 2 / (p + t ^ 2)) * d) * ((1 * √p * √(p + t ^ 2) - t * √p * (2 * t ^ 1 / (2 * √(p + t ^ 2)))) / √(p + t ^ 2) ^ 2)) = rexp (-(p * t ^ 2 / (p + t ^ 2)) * d) * (√π / √(p + t ^ 2)) ^ 3
  field_simp; rw [Real.sq_sqrt h.le,Real.sq_sqrt q.le]; /-> ⊢ p + t ^ 2 - t ^ 2 = p -/ ring
lemma fub (P C) (s:Set ℝ) (k:IntegrableOn (fun t => ov p (t^2) (dd P C)) s) : HI (fun x => gs p P x*∫ t in s, exp (-r2 C x*t^2)) (∫ t in s, ov p (t^2) (dd P C)) := by
  have o (t:ℝ) : HI (fun x => gs p P x*exp (-r2 C x*t^2)) (ov p (t^2) (dd P C)) := (iov (by positivity) P C).of (fun x => by unfold gs; congr 2; ring) rfl
  have I : Integrable (uncurry fun x t => gs p P x*exp (-r2 C x*t^2)) (volume.prod (volume.restrict s)) := by
    rw [integrable_prod_iff' (Continuous.aestronglyMeasurable (by fun_prop))]
    --> ⊢ (∀ᵐ (y : ℝ) ∂volume.restrict s, Integrable (fun x => uncurry (fun x t => gs p P x * rexp (-r2 C x * t ^ 2)) (x, y)) volume) ∧ Integrable (fun y => ∫ (x : Space), ‖uncurry (fun x t => gs p P x * rexp (-r2 C x * t ^ 2)) (x, y)‖) (volume.restrict s)
    refine ⟨.of_forall fun t => (o t).1,k.congr (.of_forall fun t => (o t).2.symm.trans (ic fun x => ?_))⟩
    --> t : ℝ;  x : Space
    --> ⊢ gs p P x * rexp (-r2 C x * t ^ 2) = ‖uncurry (fun x t => gs p P x * rexp (-r2 C x * t ^ 2)) (x, t)‖
    exact (abs_of_pos (mul_pos (gs0 ..) (exp_pos _))).symm
  simp only [←integral_const_mul]
  --> ⊢ HI (fun x => ∫ (a : ℝ) in s, gs p P x * rexp (-r2 C x * a ^ 2)) (∫ (t : ℝ) in s, ov p (t ^ 2) (dd P C))
  exact ⟨I.integral_prod_left,by rw [integral_integral_swap I]; /-> ⊢ ∫ (y : ℝ) in s, ∫ (x : Space), gs p P x * rexp (-r2 C x * y ^ 2) = ∫ (t : ℝ) in s, ov p (t ^ 2) (dd P C) -/ simp only [(o _).2]⟩
lemma ike {a} (k:0<a) (P C) : HI (fun x => gs p P x*ke a (r2 C x)) (gv p*ke (1/(1/p+1/a)) (dd P C)) := by
  have I := intervalIntegral.intervalIntegrable_deriv_of_nonneg (a:=0) (b:=√a) (fun t _ => (ovd h (dd P C) t).continuousAt.continuousWithinAt) (fun t _ => ovd h _ t) (fun t _ => by simp only [ov,PI]; /-> t : ℝ;  x✝ : t ∈ Set.Ioo (min 0 √a) (max 0 √a)  ⊢ 0 ≤ π * (1 / (p + t ^ 2)) * √(π * (1 / (p + t ^ 2))) * rexp (-(p * t ^ 2 * (1 / (p + t ^ 2))) * dd P C) -/ positivity)
  --> I : IntervalIntegrable (fun t => ov p (t ^ 2) (dd P C)) volume 0 √a
  have := (fub h P C _ I.1).cm (2/√π)
  --> this : HI (fun x => 2 / √π * (gs p P x * ∫ (t : ℝ) in Set.Ioc 0 √a, rexp (-r2 C x * t ^ 2))) (2 / √π * ∫ (t : ℝ) in Set.Ioc 0 √a, ov p (t ^ 2) (dd P C))
  simp only [←intervalIntegral.integral_of_le (Real.sqrt_nonneg a)] at this
  --> this : HI (fun x => 2 / √π * (gs p P x * ∫ (t : ℝ) in 0..√a, rexp (-r2 C x * t ^ 2))) (2 / √π * ∫ (t : ℝ) in 0..√a, ov p (t ^ 2) (dd P C))
  refine this.of (fun x => by rw [kee k,kf]; ring) ?_
  --> ⊢ gv p * ke (1 / (1 / p + 1 / a)) (dd P C) = 2 / √π * ∫ (t : ℝ) in 0..√a, ov p (t ^ 2) (dd P C)
  rw [intervalIntegral.integral_eq_sub_of_hasDerivAt (fun t _ => ovd h _ t) I,kee (by positivity),Real.sq_sqrt k.le,←Real.sqrt_mul k.le,←Real.sqrt_div (by positivity),show 1/(1/p+1/a)=a*p/(p+a) by field_simp; /-> ⊢ p + a = a + p -/ ring]
  --> ⊢ gv p * (2 / √π * kf (dd P C) √(a * p / (p + a))) = 2 / √π * (gv p * kf (dd P C) √(a * p / (p + a)) - gv p * kf (dd P C) (0 * √p / √(p + 0 ^ 2)))
  simp [kf]; /-> ⊢ gv p * (2 / √π * ∫ (t : ℝ) in 0..√(a * p / (p + a)), rexp (-(dd P C * t ^ 2))) = 2 / √π * (gv p * ∫ (t : ℝ) in 0..√(a * p / (p + a)), rexp (-(dd P C * t ^ 2))) -/ ring
lemma icou (P C) : HI (fun x => gs p P x/√(r2 C x)) (gv p*ke p (dd P C)) := by
  have T : Filter.Tendsto (fun t => t*√p/√(p+t^2)) .atTop (nhds √p) := by
    have := ((by fun_prop (disch:=simp) : ContinuousAt (fun u:ℝ => √p/√(p*u^2+1)) 0).tendsto).comp tendsto_inv_atTop_zero
    --> this : Filter.Tendsto ((fun u => √p / √(p * u ^ 2 + 1)) ∘ fun r => r⁻¹) Filter.atTop (nhds (√p / √(p * 0 ^ 2 + 1)))
    simp only [ne_eq,OfNat.ofNat_ne_zero,not_false_eq_true,zero_pow,mul_zero,zero_add,Real.sqrt_one,div_one] at this
    --> this : Filter.Tendsto ((fun u => √p / √(p * u ^ 2 + 1)) ∘ fun r => r⁻¹) Filter.atTop (nhds √p)
    refine this.congr' ((Filter.eventually_gt_atTop 0).mono fun t k => ?_)
    --> t : ℝ;  k : 0 < t
    --> ⊢ ((fun u => √p / √(p * u ^ 2 + 1)) ∘ fun r => r⁻¹) t = (fun t => t * √p / √(p + t ^ 2)) t
    simp only [comp]
    --> ⊢ √p / √(p * t⁻¹ ^ 2 + 1) = t * √p / √(p + t ^ 2)
    rw [show p*t⁻¹^2+1=(p+t^2)/t^2 by field_simp,Real.sqrt_div (by positivity),Real.sqrt_sq k.le]; /-> ⊢ √p / (√(p + t ^ 2) / t) = t * √p / √(p + t ^ 2) -/ field_simp
  have T := ((kfd (dd P C) _).continuousAt.tendsto.comp T).const_mul (gv p)
  --> T : Filter.Tendsto (fun x => gv p * (kf (dd P C) ∘ fun t => t * √p / √(p + t ^ 2)) x) Filter.atTop (nhds (gv p * kf (dd P C) √p))
  have I := integrableOn_Ioi_deriv_of_nonneg' (a:=0) (fun t _ => ovd h (dd P C) t) (fun t _ => by simp only [ov,PI]; positivity) T
  --> I : IntegrableOn (fun t => ov p (t ^ 2) (dd P C)) (Set.Ioi 0) volume
  refine ((fub h P C _ I).cm (2/√π)).of (fun x => ?_) ?_
  --> x : Space
  --> ⊢ gs p P x / √(r2 C x) = 2 / √π * (gs p P x * ∫ (t : ℝ) in Set.Ioi 0, rexp (-r2 C x * t ^ 2))
  · rw [integral_gaussian_Ioi,Real.sqrt_div Real.pi_pos.le]; /-> ⊢ gs p P x / √(r2 C x) = 2 / √π * (gs p P x * (√π / √(r2 C x) / 2)) -/ field_simp
  --> ⊢ gv p * ke p (dd P C) = 2 / √π * ∫ (t : ℝ) in Set.Ioi 0, ov p (t ^ 2) (dd P C)
  · rw [integral_Ioi_of_hasDerivAt_of_tendsto' (fun t _ => ovd h _ t) I T,kee h]; simp [kf]; /-> ⊢ gv p * (2 / √π * ∫ (t : ℝ) in 0..√p, rexp (-(dd P C * t ^ 2))) = 2 / √π * (gv p * ∫ (t : ℝ) in 0..√p, rexp (-(dd P C * t ^ 2))) -/ ring
end
lemma cle (c x) : 1/√(r2 c x) ≤ 1+gs 1 c x/√(r2 c x) := by
  have e := Real.sq_sqrt (r20 c x)
  --> e : √(r2 c x) ^ 2 = r2 c x
  have := Real.add_one_le_exp (-1*r2 c x)
  --> this : -1 * r2 c x + 1 ≤ rexp (-1 * r2 c x)
  have g := gs0 1 c x
  --> g : 0 < gs 1 c x
  rcases (Real.sqrt_nonneg (r2 c x)).eq_or_lt with h|h
  --> h : 0 = √(r2 c x)
  · simp [←h]
  --> h : 0 < √(r2 c x)
  rw [one_add_div h.ne']; gcongr; unfold gs at *
  --> g : 0 < rexp (-1 * r2 c x)  ⊢ 1 ≤ √(r2 c x) + rexp (-1 * r2 c x)
  rcases le_total 1 √(r2 c x) with k|k <;> nlinarith
lemma cle' (f:ℝ) (c x) : ‖f/√(r2 c x)‖ ≤ |f|+|f| *(gs 1 c x/√(r2 c x)) := by
  rw [Real.norm_eq_abs,abs_div,abs_of_nonneg (Real.sqrt_nonneg _)]
  --> ⊢ |f| / √(r2 c x) ≤ |f| + |f| * (gs 1 c x / √(r2 c x))
  have := mul_le_mul_of_nonneg_left (cle c x) (abs_nonneg f)
  --> this : |f| * (1 / √(r2 c x)) ≤ |f| * (1 + gs 1 c x / √(r2 c x))
  linear_combination this
lemma Dec.cou {f} (h:Dec f) (c) : Integrable fun x => f x/√(r2 c x) := by
  obtain ⟨C,k⟩ := h.bd
  --> C : ℝ;  k : ∀ (x : Space), |f x| ≤ C
  exact (h.ig.abs.add ((icou one_pos c c).1.bdd_mul (c:=C) h.1.abs.aestronglyMeasurable (.of_forall (by simpa using k)))).mono' (h.1.measurable.div (cr2 c).sqrt.measurable).aestronglyMeasurable (.of_forall fun x => cle' _ c x)
def ev (k:Fin 3) : Space := EuclideanSpace.single k 1
def LD (k:Fin 3) (f g:Space→ℝ) : Prop := ∀ x, HasDerivAt (fun t:ℝ => f (x+t•ev k)) (g x) 0
section
variable {k:Fin 3} {f g f' g':Space→ℝ}
lemma LD.of (h:LD k f f') (e:∀ x, g' x=f' x) : LD k f g' := by rwa [funext e]
lemma LD.mul (h:LD k f f') (l:LD k g g') : LD k (fun x => f x*g x) fun x => f' x*g x+f x*g' x := fun x => ((h x).mul (l x)).congr_deriv (by simp)
lemma LD.cm (h:LD k f f') (c:ℝ) : LD k (fun x => c*f x) fun x => c*f' x := fun x => (h x).const_mul c
lemma LD.sum {ι:Type} (s:Finset ι) {f g:ι→Space→ℝ} (h:∀ i, LD k (f i) (g i)) : LD k (fun x => ∑ i∈s, f i x) fun x => ∑ i∈s, g i x := fun x => HasDerivAt.fun_sum fun i _ => h i x
lemma LD.ibp (h:LD k f g) (a:Dec f) (b:Dec g) : HI g 0 := by
  refine ⟨b.ig,?_⟩
  --> ⊢ ∫ (x : Space), g x = 0
  have := integral_bilinear_hasLineDerivAt_right_eq_neg_left_of_integrable (μ:=volume) (B:=ContinuousLinearMap.mul ℝ ℝ) (f:=fun _ => 1) (f':=fun _ => 0) (g:=f) (g':=g) (v:=ev k) (by simp) (by simpa using b.ig) (by simpa using a.ig) (fun _ _ => hasDerivAt_const (0:ℝ) (1:ℝ)) (fun x _ => h x)
  --> this : ∫ (x : Space), ((ContinuousLinearMap.mul ℝ ℝ) 1) (g x) = -∫ (x : Space), ((ContinuousLinearMap.mul ℝ ℝ) 0) (f x)
  simpa using this
lemma LD.at (h:LD k f g) (x t) : HasDerivAt (fun t:ℝ => f (x+t•ev k)) (g (x+t•ev k)) t := by
  have := HasDerivAt.comp_sub_const t t (by rw [sub_self]; /-> ⊢ HasDerivAt ?m.36 ?m.37 0 -/ exact h (x+t•ev k))
  --> this : HasDerivAt (fun x_1 => f (x + t • ev k + (x_1 - t) • ev k)) (g (x + t • ev k)) t
  simpa [sub_smul] using this
end
lemma lco (k l:Fin 3) (c:ℝ) : LD k (fun x => x l-c) fun _ => if l=k then 1 else 0 := fun x =>
  ((((hasDerivAt_id' (0:ℝ)).mul_const (ev k l)).const_add (x l)).sub_const c).congr_deriv (by simp [ev])
lemma lr2 (k c) : LD k (r2 c) fun x => 2*(x k-c k) := fun x => by
  --> ⊢ HasDerivAt (fun t => r2 c (x + t • ev k)) ((fun x => 2 * (x.ofLp k - c ↑k)) x) 0
  have h := fun l t => ((lco k l t) x).fun_pow 2
  --> h : ∀ (l : Fin 3) (t : ℝ), HasDerivAt (fun i => (fun x => x.ofLp l - t) (x + i • ev k) ^ 2) (↑2 * (fun x => x.ofLp l - t) (x + 0 • ev k) ^ (2 - 1) * (fun x => if l = k then 1 else 0) x) 0
  simp only [r2e]
  --> ⊢ HasDerivAt (fun t => ((x + t • ev k).ofLp 0 - c 0) ^ 2 + ((x + t • ev k).ofLp 1 - c 1) ^ 2 + ((x + t • ev k).ofLp 2 - c 2) ^ 2) (2 * (x.ofLp k - c ↑k)) 0
  exact (((h _ _).fun_add (h _ _)).fun_add (h _ _)).congr_deriv (by fin_cases k <;> simp)
def gd (a:ℝ) (c:ℕ→ℝ) (k:Fin 3) (x:Space) := -2*a*(x k-c k)*gs a c x
def gk (a:ℝ) (c:ℕ→ℝ) (x:Space) := (3*a+ -2*a^2*r2 c x)*gs a c x
lemma lgs (a c k) : LD k (gs a c) (gd a c k) := fun x => (((lr2 k c).cm (-a)) x).exp.congr_deriv (by simp only [gd,gs,zero_smul,add_zero]; /-> ⊢ rexp (-a * r2 c x) * (-a * (2 * (x.ofLp k - c ↑k))) = -2 * a * (x.ofLp k - c ↑k) * rexp (-a * r2 c x) -/ ring)
def Gr (f:Space→ℝ) (g:Fin 3→Space→ℝ) : Prop := Dec f ∧ (∀ k, Dec (g k)) ∧ ∀ k, LD k f (g k)
lemma plin (k) (a c:ℝ) : Pol fun x:Space => a*(x k-c) := (Pol.const _).mul ((Pol.co k).sub (.const _))
lemma dgd {a} (h:0<a) (c k) : Dec (gd a c k) := (plin ..).dec h c
lemma dgk {a} (h:0<a) (c) : Dec (gk a c) := Pol.dec (by fun_prop) h c
lemma green {f g a} (G:Gr f g) (h:0<a) (c) : HI (fun x => ∑ k, gd a c k x*g k x-2*(gk a c x*f x)) 0 := by
  have II (k) := ((((lco k k (c k)).cm (-2*a)).mul (lgs a c k)).mul (G.2.2 k)).ibp ((dgd h c k).mul G.1)
    (((((dgs h c).cm _).add ((((plin k (-2*a) (c k)).sq).dec h c).of fun x => by unfold gd; ring)).mul G.1).add ((dgd h c k).mul (G.2.1 k)))
  --> II : ∀ (k : Fin 3), HI (fun x => ((-2 * a * if k = k then 1 else 0) * gs a c x + -2 * a * (x.ofLp k - c ↑k) * gd a c k x) * f x + -2 * a * (x.ofLp k - c ↑k) * gs a c x * g k x) 0
  exact (HI.sum univ II).of (fun x => by simp [Fin.sum_univ_three,gd,gk,r2e]; ring) (by simp)
lemma hardy {f g} (G:Gr f g) (c) {e:ℝ} (h:0<e) : ∃ a, HI (fun x => f x^2/(r2 c x+e)) a ∧ a ≤ 4*∫ x, ∑ k, g k x^2 := by
  obtain ⟨df,dg,l⟩ := G
  --> df : Dec f;  dg : ∀ (k : Fin 3), Dec (g k);  l : ∀ (k : Fin 3), LD k f (g k)
  have p (x) : 0<r2 c x+e := by linarith [r20 c x]
  have b1 {u} (d:Dec u) : Dec fun x => (r2 c x+e)⁻¹*u x := d.bm (Continuous.inv₀ (by fun_prop) fun x => (p x).ne') ⟨e⁻¹,fun x => by
    --> u : Space → ℝ;  d : Dec u;  x : Space  ⊢ |(r2 c x + e)⁻¹| ≤ e⁻¹
    rw [abs_of_pos (inv_pos.2 (p x))]; gcongr; /-> ⊢ e ≤ r2 c x + e -/ linarith [r20 c x]⟩
  have b2 (k:Fin 3) {u} (d:Dec u) : Dec fun x:Space => (x k-c k)*(r2 c x+e)⁻¹*u x := d.bm (Continuous.mul (by fun_prop) (Continuous.inv₀ (by fun_prop) fun x => (p x).ne')) ⟨1+e⁻¹,fun x => by
    --> k : Fin 3;  u : Space → ℝ;  d : Dec u;  x : Space  ⊢ |(x.ofLp k - c ↑k) * (r2 c x + e)⁻¹| ≤ 1 + e⁻¹
    have : (x k-c k)^2 ≤ r2 c x := by
      refine (single_le_sum (f:=fun k:Fin 3 => (x k-c k)^2) (fun _ _ => sq_nonneg _) (mem_univ k)).trans (by simp [Fin.sum_univ_three,r2e])
    rw [abs_mul,abs_of_pos (inv_pos.2 (p x)),mul_inv_le_iff₀ (p x)]
    --> ⊢ |x.ofLp k - c ↑k| ≤ (1 + e⁻¹) * (r2 c x + e)
    nlinarith [inv_mul_cancel₀ h.ne',mul_nonneg (inv_pos.2 h).le (r20 c x),sq_abs (x k-c k),sq_nonneg (|x k-c k|-1)]⟩
  have li (k) : LD k (fun x => (r2 c x+e)⁻¹) fun x => -(2*(x k-c k))*(r2 c x+e)⁻¹^2 := fun x => (((lr2 k c x).add_const e).inv (p _).ne').congr_deriv (by simp [div_eq_mul_inv])
  have I (k) := ((((lco k k (c k)).mul (li k)).mul ((l k).mul (l k))).of (fun x => by simp only [if_true]; ring)).ibp (b2 k (df.mul df)) (((b1 df.sq).sub ((b2 k (b2 k df.sq)).cm 2)).add ((b2 k (df.mul (dg k))).cm 2))
  --> I : ∀ (k : Fin 3), HI (fun x => (r2 c x + e)⁻¹ * f x ^ 2 - 2 * ((x.ofLp k - c ↑k) * (r2 c x + e)⁻¹ * ((x.ofLp k - c ↑k) * (r2 c x + e)⁻¹ * f x ^ 2)) + 2 * ((x.ofLp k - c ↑k) * (r2 c x + e)⁻¹ * (f x * g k x))) 0
  have J := hs (fun x => f x^2/(r2 c x+e)) ((b1 df.sq).of fun _ => by ring)
  --> J : HI (fun x => f x ^ 2 / (r2 c x + e)) (∫ (x : Space), f x ^ 2 / (r2 c x + e))
  refine ⟨_,J,(J.le (((hs fun x => ∑ k, g k x^2).cm 4).add ((HI.sum univ I).cm 2)) fun x => ?_).trans (by simp)⟩
  --> x : Space
  --> ⊢ f x ^ 2 / (r2 c x + e) ≤ 4 * ∑ k, g k x ^ 2 + 2 * ∑ i, ((r2 c x + e)⁻¹ * f x ^ 2 - 2 * ((x.ofLp i - c ↑i) * (r2 c x + e)⁻¹ * ((x.ofLp i - c ↑i) * (r2 c x + e)⁻¹ * f x ^ 2)) + 2 * ((x.ofLp i - c ↑i) * (r2 c x + e)⁻¹ * (f x * g i x)))
  have q := mul_inv_cancel₀ (p x).ne'
  --> q : (r2 c x + e) * (r2 c x + e)⁻¹ = 1
  rw [div_eq_mul_inv]; generalize (r2 c x+e)⁻¹=w at *
  --> w : ℝ;  q : (r2 c x + e) * w = 1
  --> ⊢ f x ^ 2 * w ≤ 4 * ∑ k, g k x ^ 2 + 2 * ∑ i, (w * f x ^ 2 - 2 * ((x.ofLp i - c ↑i) * w * ((x.ofLp i - c ↑i) * w * f x ^ 2)) + 2 * ((x.ofLp i - c ↑i) * w * (f x * g i x)))
  have : 0 ≤ ∑ k:Fin 3, (2*g k x+(x k-c k)*w*f x)^2+5*e*(w*f x)^2 := by positivity
  simp [Fin.sum_univ_three,r2e] at this q ⊢
  --> this : 0 ≤ (2 * g 0 x + (x.ofLp 0 - c 0) * w * f x) ^ 2 + (2 * g 1 x + (x.ofLp 1 - c 1) * w * f x) ^ 2 + (2 * g 2 x + (x.ofLp 2 - c 2) * w * f x) ^ 2 + 5 * e * (w * f x) ^ 2
  --> q : ((x.ofLp 0 - c 0) ^ 2 + (x.ofLp 1 - c 1) ^ 2 + (x.ofLp 2 - c 2) ^ 2 + e) * w = 1  ⊢ (long)
  linear_combination this+5*w*f x^2*q
end W
end
end
section
open MeasureTheory Finset Function Numerics
open Real (exp exp_pos exp_add exp_le_exp)
open scoped Real
set_option maxHeartbeats 1000000
noncomputable section
namespace W
section
variable {α:Type} [MeasureSpace α] [SigmaFinite (volume:Measure α)] {n:ℕ}
def sw (i:Fin n) (p:(Fin n→α)×α) := (update p.1 i p.2,p.1 i)
lemma mps (i:Fin (n+1)) : MeasurePreserving (sw (α:=α) i) (volume.prod volume) (volume.prod volume) := by
  have a := volume_preserving_piFinSuccAbove (fun _ => α) i
  --> a : MeasurePreserving (⇑(MeasurableEquiv.piFinSuccAbove (fun x => α) i)) volume volume
  have I := MeasurePreserving.id (volume:Measure α)
  --> I : MeasurePreserving id volume volume
  have := ((a.symm _).prod I).comp (((Measure.measurePreserving_swap.prod I).comp Measure.measurePreserving_swap).comp ((measurePreserving_prodAssoc volume volume volume).comp (a.prod I)))
  --> this : MeasurePreserving (Prod.map (⇑(MeasurableEquiv.piFinSuccAbove (fun x => α) i).symm) id ∘ (Prod.map Prod.swap id ∘ Prod.swap) ∘ ⇑MeasurableEquiv.prodAssoc ∘ Prod.map (⇑(MeasurableEquiv.piFinSuccAbove (fun x => α) i)) id) (volume.prod volume) (volume.prod volume)
  convert this using 1
  --> ⊢ sw i = Prod.map (⇑(MeasurableEquiv.piFinSuccAbove (fun x => α) i).symm) id ∘ (Prod.map Prod.swap id ∘ Prod.swap) ∘ ⇑MeasurableEquiv.prodAssoc ∘ Prod.map (⇑(MeasurableEquiv.piFinSuccAbove (fun x => α) i)) id
  ext1 ⟨x,y⟩
  --> x : Fin (n + 1) → α;  y : α  ⊢ sw i (x, y) = (… ∘ …) (x, y)
  simp [sw,MeasurableEquiv.prodAssoc,Fin.insertNthEquiv]
lemma mes (i:Fin n) : MeasurableEmbedding (sw (α:=α) i) := by
  have m : Measurable (sw (α:=α) i) := by unfold sw; /-> ⊢ Measurable fun p => (update p.1 i p.2, p.1 i) -/ fun_prop
  exact (MeasurableEquiv.ofInvolutive _ (fun p => by simp [sw]) m).measurableEmbedding
lemma slice (i:Fin (n+1)) {F:(Fin (n+1)→α)→ℝ} {w:α→ℝ} {a b} (h:HI F a) (k:HI w b) : HI (fun x => (∫ y, F (update x i y))*w (x i)) (a*b) := by
  have I := ((mps i).integrable_comp_emb (mes i)).2 (h.1.mul_prod k.1)
  --> I : Integrable ((fun z => F z.1 * w z.2) ∘ sw i) (volume.prod volume)
  simp only [←integral_mul_const]
  --> ⊢ HI (fun x => ∫ (a : α), F (update x i a) * w (x i)) (a * b)
  refine ⟨I.integral_prod_left,(integral_prod _ I).symm.trans ?_⟩
  --> ⊢ ∫ (z : (Fin (n + 1) → α) × α), ((fun z => F z.1 * w z.2) ∘ sw i) z ∂volume.prod volume = a * b
  rw [←h.2,←k.2,←integral_prod_mul]
  --> ⊢ … = ∫ (z : (Fin (n + 1) → α) × α), F z.1 * w z.2 ∂volume.prod volume
  exact (mps i).integral_comp (mes i) fun z => F z.1*w z.2
end
abbrev X := Fin 30→Space
lemma hx (f:X→ℝ) (h:Dec f:=by fun_prop) : HI f (∫ x, f x) := hi h.ig
lemma Dec.sl {f:X→ℝ} (h:Dec f) (x i) : Dec fun y => f (update x i y) := by
  obtain ⟨C,c,k⟩ := h.ex
  --> C : ℝ;  c : C ≥ 0;  k : ∀ (x : X), |f x| ≤ C * rexp (-‖x‖)
  refine ⟨h.1.comp (by fun_prop),C,fun y => (k _).trans ?_⟩
  --> y : Space  ⊢ C * rexp (-‖update x i y‖) ≤ C * rexp (-‖y‖)
  gcongr; /-> ⊢ ‖y‖ ≤ ‖update x i y‖ -/ simpa using norm_le_pi_norm (update x i y) i
lemma Dec.at {f:X→ℝ} {g:Space→ℝ} (h:Dec f) (k:Dec g) (i) : Dec fun x => g (x i)*f x := h.bm (k.1.comp (by fun_prop)) (k.bd.imp fun _ h _ => h _)
lemma ubd {f:X→ℝ} {a:Space→ℝ} (h:Dec f) (k:Dec a) (i) : ∃ C, ∀ x y, |a (x i)| *|f (update x i y)| ≤ C*exp (-‖x‖) := by
  obtain ⟨C,c,h⟩ := h.ex
  --> C : ℝ;  c : C ≥ 0;  h : ∀ (x : X), |f x| ≤ C * rexp (-‖x‖)
  obtain ⟨D,d,k⟩ := k.ex
  --> D : ℝ;  d : D ≥ 0;  k : ∀ (x : Space), |a x| ≤ D * rexp (-‖x‖)
  refine ⟨D*C,fun x y => (mul_le_mul (k _) (h _) (abs_nonneg _) (by positivity)).trans ?_⟩
  --> x : Fin 30 → Space;  y : Space
  --> ⊢ D * rexp (-‖x i‖) * (C * rexp (-‖update x i y‖)) ≤ D * C * rexp (-‖x‖)
  have : ‖x‖ ≤ ‖x i‖+‖update x i y‖ := (pi_norm_le_iff_of_nonneg (by positivity)).2 fun j => by
    --> j : Fin 30  ⊢ ‖x j‖ ≤ ‖x i‖ + ‖update x i y‖
    by_cases e:j=i
    --> e : j = i
    · simp [e]
    --> e : ¬j = i
    · have := norm_le_pi_norm (update x i y) j
      --> this : ‖update x i y j‖ ≤ ‖update x i y‖
      rw [update_of_ne e] at this; /-> this : ‖x j‖ ≤ ‖update x i y‖ -/ linarith [norm_nonneg (x i)]
  rw [mul_mul_mul_comm,←exp_add]; gcongr; /-> ⊢ -‖x i‖ + -‖update x i y‖ ≤ -‖x‖ -/ linarith
lemma dexp : Dec fun x:X => exp (-‖x‖) := ⟨by fun_prop,1,by simp⟩
lemma exw : ∃ w:Space→ℝ, Dec w ∧ (∀ x, 0<w x) ∧ HI w 1 := by
  have : 0<gv 1 := by rw [gve one_pos]; /-> ⊢ 0 < √(π / 1) ^ 3 -/ positivity
  exact ⟨_,(dgs one_pos 0).cm (gv 1)⁻¹,fun x => mul_pos (inv_pos.2 this) (gs0 ..),((igs one_pos 0).cm _).of (fun _ => rfl) (by field_simp)⟩
lemma Dec.couX {f:X→ℝ} (h:Dec f) (i) (c:X→Space) (m:Continuous c) (u:∀ x y, c (update x i y)=c x) : Integrable fun x => f x/‖x i-c x‖ := by
  obtain ⟨w,d,p,I⟩ := exw
  --> w : Space → ℝ;  d : Dec w;  p : ∀ (x : Space), 0 < w x;  I : HI w 1
  obtain ⟨C,b⟩ := ubd h d i
  --> C : ℝ;  b : ∀ (x : Fin 30 → Space) (y : Space), |w (x i)| * |f (update x i y)| ≤ C * rexp (-‖x‖)
  let K := fun x:Space => gs 1 (co 0) x/√(r2 (co 0) x)
  have K0 (x) : 0 ≤ K x := div_nonneg (gs0 ..).le (Real.sqrt_nonneg _)
  have Km : Measurable K := by fun_prop
  have fm := h.1.measurable
  --> fm : Measurable f
  have wm := d.1.measurable
  --> wm : Measurable w
  have KI : Integrable K := (icou one_pos _ _).1
  have s : MeasurePreserving (fun p:X×Space => (p.1,p.2-c p.1)) (volume.prod volume) (volume.prod volume) :=
    (MeasurePreserving.id volume).skew_product (g:=fun x y => y-c x) (by fun_prop) (.of_forall fun x => map_sub_right_eq_self _ _)
  have J : Integrable (fun p:X×Space => |f p.1| *K (p.1 i-c p.1)*w p.2) (volume.prod volume) := by
    rw [←(mps i).integrable_comp_emb (mes i)]
    --> ⊢ Integrable ((fun p => |f p.1| * K (p.1 i - c p.1) * w p.2) ∘ sw i) (volume.prod volume)
    refine (s.integrable_comp_of_integrable ((dexp.cm C).ig.mul_prod KI)).mono' (Measurable.comp (by fun_prop) (mes i).measurable).aestronglyMeasurable (.of_forall fun ⟨x,y⟩ => ?_)
    --> x✝ : X × Space;  x : X;  y : Space
    --> ⊢ ‖… (x, y)‖ ≤ ((fun z => C * rexp (-‖z.1‖) * K z.2) ∘ fun p => (p.1, p.2 - c p.1)) (x, y)
    simp only [comp,sw,u,update_self,Real.norm_eq_abs,abs_mul,abs_abs,abs_of_nonneg (K0 _)]
    --> ⊢ |f (update x i y)| * K (y - c x) * |w (x i)| ≤ C * rexp (-‖x‖) * K (y - c x)
    nlinarith [b x y,K0 (y-c x)]
  have J := J.integral_prod_left
  --> J : Integrable (fun x => ∫ (y : Space), |f (x, y).1| * K ((x, y).1 i - c (x, y).1) * w (x, y).2) volume
  simp only [integral_const_mul,I.2,mul_one] at J
  --> J : Integrable (fun x => |f x| * K (x i - c x)) volume
  refine (h.ig.abs.add J).mono' (Measurable.aestronglyMeasurable (by fun_prop)) (.of_forall fun x => ?_)
  --> x : X  ⊢ ‖f x / ‖x i - c x‖‖ ≤ ((fun a => |f a|) + fun x => |f x| * K (x i - c x)) x
  rw [←sub_zero (x i-c x),nsub]; /-> ⊢ ‖f x / √(r2 (co 0) (x i - c x))‖ ≤ ((fun a => |f a|) + fun x => |f x| * K (x i - c x)) x -/ exact cle' ..
lemma slnn (i:Fin 30) {F:X→ℝ} {a} (h:HI F a) (k:∀ x, 0 ≤ ∫ y, F (update x i y)) : 0 ≤ a := by
  obtain ⟨w,d,p,I⟩ := exw
  --> w : Space → ℝ;  d : Dec w;  p : ∀ (x : Space), 0 < w x;  I : HI w 1
  simpa using (slice i h I).nn fun x => mul_nonneg (k x) (p _).le
def DS (E:Type) [NormedAddCommGroup E] : Submodule ℝ (E→ℝ) where
  carrier := {f | Dec f}
  add_mem' := Dec.add
  zero_mem' := Dec.zero
  smul_mem' c _ h := Dec.cm c h
def DF (E:Type) [NormedAddCommGroup E] := ↥(DS E)
section
variable {E:Type} [NormedAddCommGroup E]
instance : AddCommGroup (DF E) := inferInstanceAs (AddCommGroup (DS E))
instance : Module ℝ (DF E) := inferInstanceAs (Module ℝ (DS E))
def DF.f (a:DF E) (x:E) : ℝ := a.1 x
def mk (f:E→ℝ) (h:Dec f) : DF E := ⟨f,h⟩
@[simp] lemma mkf (f:E→ℝ) (h x) : (mk f h).f x=f x := rfl
@[fun_prop] lemma DF.d (a:DF E) : Dec a.f := a.2
@[ext] lemma DF.ext {a b:DF E} (h:∀ x, a.f x=b.f x) : a=b := Subtype.ext (funext h)
@[simp] lemma fadd (a b:DF E) (x) : (a+b).f x=a.f x+b.f x := rfl
@[simp] lemma fsub (a b:DF E) (x) : (a-b).f x=a.f x-b.f x := rfl
@[simp] lemma fneg (a:DF E) (x) : (-a).f x= -a.f x := rfl
@[simp] lemma fsm (c:ℝ) (a:DF E) (x) : (c•a).f x=c*a.f x := rfl
@[simp] lemma fz (x) : (0:DF E).f x=0 := rfl
@[simp] lemma fsum {ι:Type} (s:Finset ι) (a:ι→DF E) (x) : (∑ i∈s, a i).f x=∑ i∈s, (a i).f x := map_sum (AddMonoidHom.mk' (fun a:DF E => a.f x) fun _ _ => rfl) _ _
end
abbrev O := DF Space
abbrev H := DF X
def ip : O→ₗ[ℝ]O→ₗ[ℝ]ℝ := LinearMap.mk₂ ℝ (fun a b => ∫ x, a.f x*b.f x)
  (fun a b c => by simp only [fadd,add_mul]; exact ((hs _).add (hs _)).2) (by simp [mul_assoc,integral_const_mul])
  (fun a b c => by simp only [fadd,mul_add]; exact ((hs _).add (hs _)).2) (fun c a b => by simp [mul_left_comm _ c,integral_const_mul])
def IP : H→ₗ[ℝ]H→ₗ[ℝ]ℝ := LinearMap.mk₂ ℝ (fun a b => ∫ x, a.f x*b.f x)
  (fun a b c => by simp only [fadd,add_mul]; exact ((hx _).add (hx _)).2) (by simp [mul_assoc,integral_const_mul])
  (fun a b c => by simp only [fadd,mul_add]; exact ((hx _).add (hx _)).2) (fun c a b => by simp [mul_left_comm _ c,integral_const_mul])
lemma hip (a b:O) : HI (fun x => a.f x*b.f x) (ip a b) := hs _
lemma hIP (a b:H) : HI (fun x => a.f x*b.f x) (IP a b) := hx _
lemma ipc (a b) : ip a b=ip b a := ic fun _ => mul_comm _ _
lemma IPc (a b) : IP a b=IP b a := ic fun _ => mul_comm _ _
lemma ip0 (a) : 0 ≤ ip a a := (hip a a).nn fun _ => mul_self_nonneg _
lemma IP0 (a) : 0 ≤ IP a a := (hIP a a).nn fun _ => mul_self_nonneg _
lemma isl (b:O) (f:H) (x i) : Integrable fun y => b.f y*f.f (update x i y) := (b.d.mul (f.d.sl x i)).ig
lemma dE (i) (a b:O) (f:H) : Dec fun x => a.f (x i)*∫ y, b.f y*f.f (update x i y) := by
  obtain ⟨D,d⟩ := f.d.bd
  --> D : ℝ;  d : ∀ (x : X), |DF.f f x| ≤ D
  obtain ⟨C,c⟩ := ubd f.d a.d i
  --> C : ℝ
  --> c : ∀ (x : Fin 30 → Space) (y : Space), |DF.f a (x i)| * |DF.f f (update x i y)| ≤ C * rexp (-‖x‖)
  refine ⟨(a.d.1.comp (by fun_prop)).mul (continuous_of_dominated (fun x => (isl b f x i).1) (fun x => .of_forall fun y => ?_) (b.d.ig.abs.mul_const D) (.of_forall fun y => continuous_const.mul (f.d.1.comp (by fun_prop)))),(∫ y, |b.f y|)*C,fun x => ?_⟩
  --> x : Fin 30 → Space;  y : Space  ⊢ ‖DF.f b y * DF.f f (update x i y)‖ ≤ |DF.f b y| * D
  · rw [norm_mul]; /-> ⊢ ‖DF.f b y‖ * ‖DF.f f (update x i y)‖ ≤ |DF.f b y| * D -/ exact mul_le_mul_of_nonneg_left (d _) (abs_nonneg _)
  --> x : Fin 30 → Space  ⊢ |(fun x => …) x| ≤ (∫ (y : Space), |DF.f b y|) * C * rexp (-‖x‖)
  · dsimp only; rw [←integral_const_mul,mul_assoc,←integral_mul_const,←Real.norm_eq_abs]
    --> ⊢ ‖∫ (a_1 : Space), DF.f a (x i) * (DF.f b a_1 * DF.f f (update x i a_1))‖ ≤ ∫ (a : Space), |DF.f b a| * (C * rexp (-‖x‖))
    refine norm_integral_le_of_norm_le (b.d.ig.abs.mul_const _) (.of_forall fun y => ?_)
    --> y : Space  ⊢ ‖DF.f a (x i) * (DF.f b y * DF.f f (update x i y))‖ ≤ |DF.f b y| * (C * rexp (-‖x‖))
    simp only [norm_mul,Real.norm_eq_abs]; /-> ⊢ |DF.f a (x i)| * (|DF.f b y| * |DF.f f (update x i y)|) ≤ |DF.f b y| * (C * rexp (-‖x‖)) -/ nlinarith [c x y,abs_nonneg (b.f y)]
def Eo (i:Fin 30) (a b:O) : H→ₗ[ℝ]H where
  toFun f := mk _ (dE i a b f)
  map_add' f g := by ext x; /-> x : X  ⊢ (mk (fun x => DF.f a (x i) * ∫ (y : Space), DF.f b y * DF.f (f + g) (update x i y)) ⋯).f x = DF.f (mk (fun x => DF.f a (x i) * ∫ (y : Space), DF.f b y * DF.f f (update x i y)) ⋯ + mk (fun x => DF.f a (x i) * ∫ (y : Space), DF.f b y * DF.f g (update x i y)) ⋯) x -/ simp [mul_add,integral_add (isl ..) (isl ..)]
  map_smul' c f := by ext x; /-> x : X  ⊢ (mk (fun x => DF.f a (x i) * ∫ (y : Space), DF.f b y * DF.f (c • f) (update x i y)) ⋯).f x = DF.f ((RingHom.id ℝ) c • mk (fun x => DF.f a (x i) * ∫ (y : Space), DF.f b y * DF.f f (update x i y)) ⋯) x -/ simp [mul_left_comm _ c,integral_const_mul]
lemma Ef (i a b f x) : (Eo i a b f).f x=a.f (x i)*∫ y, b.f y*f.f (update x i y) := rfl
def Mo (i:Fin 30) (g:O) : H→ₗ[ℝ]H where
  toFun f := mk _ (f.d.at g.d i)
  map_add' f g := by ext x; /-> x : X  ⊢ (mk (fun x => DF.f g✝ (x i) * DF.f (f + g) x) ⋯).f x = DF.f (mk (fun x => DF.f g✝ (x i) * DF.f f x) ⋯ + mk (fun x => DF.f g✝ (x i) * DF.f g x) ⋯) x -/ simp [mul_add]
  map_smul' c f := by ext x; /-> x : X  ⊢ (mk (fun x => DF.f g (x i) * DF.f (c • f) x) ⋯).f x = DF.f ((RingHom.id ℝ) c • mk (fun x => DF.f g (x i) * DF.f f x) ⋯) x -/ simp [mul_left_comm _ c]
lemma Mf (i g f x) : (Mo i g f).f x=g.f (x i)*f.f x := rfl
def ml (g u:O) : O := mk _ (g.d.mul u.d)
lemma Ma (i g f h) : IP (Mo i g f) h=IP f (Mo i g h) := ic fun x => by simp only [Mf]; /-> ⊢ DF.f g (x i) * DF.f f x * DF.f h x = DF.f f x * (DF.f g (x i) * DF.f h x) -/ ring
lemma Ea (i a b f g) : IP (Eo i a b f) g=IP f (Eo i b a g) := by
  obtain ⟨w,d,p,I⟩ := exw
  --> w : Space → ℝ;  d : Dec w;  p : ∀ (x : Space), 0 < w x;  I : HI w 1
  have := (slice i (hIP (Eo i a b f) g) I).eq (slice i (hIP f (Eo i b a g)) I) fun x => by
    --> x : Fin (29 + 1) → Space
    --> ⊢ (∫ (y : Space), DF.f ((Eo i a b) f) (update x i y) * DF.f g (update x i y)) * w (x i) = (∫ (y : Space), DF.f f (update x i y) * DF.f ((Eo i b a) g) (update x i y)) * w (x i)
    simp only [Ef,update_self,update_idem]
    --> ⊢ (∫ (y : Space), (DF.f a y * ∫ (y : Space), DF.f b y * DF.f f (update x i y)) * DF.f g (update x i y)) * w (x i) = (∫ (y : Space), DF.f f (update x i y) * (DF.f b y * ∫ (y : Space), DF.f a y * DF.f g (update x i y))) * w (x i)
    congr 1
    --> ⊢ ∫ (y : Space), … = ∫ (y : Space), …
    have z (p q:Space→ℝ) (r:ℝ) : ∫ y, p y*r*q y=r*∫ y, p y*q y := by rw [←integral_const_mul]; /-> ⊢ ∫ (y : Space), p y * r * q y = ∫ (a : Space), r * (p a * q a) -/ exact ic fun _ => by ring
    simp only [mul_comm (f.f _)]; rw [z,z]; /-> ⊢ (∫ (y : Space), DF.f b y * DF.f f (update x i y)) * … = (∫ (y : Space), DF.f a y * DF.f g (update x i y)) * ∫ (y : Space), DF.f b y * DF.f f (update x i y) -/ ring
  --> this : (IP ((Eo i a b) f)) g * 1 = (IP f) ((Eo i b a) g) * 1
  simpa using this
lemma EE (i a b c d f) : Eo i a b (Eo i c d f)=ip b c•Eo i a d f := by
  ext x; simp only [Ef,fsm,update_self,update_idem,←mul_assoc,integral_mul_const,(hip b c).2]; /-> x : X  ⊢ DF.f a (x i) * (ip b) c * ∫ (y : Space), DF.f d y * DF.f f (update x i y) = (ip b) c * DF.f a (x i) * ∫ (y : Space), DF.f d y * DF.f f (update x i y) -/ ring
lemma E2 {i j} (h:i≠j) (a b c d f x) : (Eo i a b (Eo j c d f)).f x=a.f (x i)*c.f (x j)*∫ y, ∫ z, b.f y*d.f z*f.f (update (update x i y) j z) := by
  simp only [Ef,update_of_ne h.symm,←integral_const_mul]; /-> ⊢ ∫ (a_1 : Space) (a_2 : Space), DF.f a (x i) * (DF.f b a_1 * (DF.f c (x j) * (DF.f d a_2 * DF.f f (update (update x i a_1) j a_2)))) = ∫ (a_1 : Space) (a_2 : Space), DF.f a (x i) * DF.f c (x j) * (DF.f b a_1 * DF.f d a_2 * DF.f f (update (update x i a_1) j a_2)) -/ exact ic fun _ => ic fun _ => by ring
lemma Ec {i j} (h:i≠j) (a b c d f) : Eo i a b (Eo j c d f)=Eo j c d (Eo i a b f) := by
  obtain ⟨D,k⟩ := f.d.bd
  --> D : ℝ;  k : ∀ (x : X), |DF.f f x| ≤ D
  ext x; rw [E2 h,E2 h.symm,integral_integral_swap]
  --> x : X
  --> ⊢ DF.f a (x i) * DF.f c (x j) * ∫ (y : Space) (x_1 : Space), DF.f b x_1 * DF.f d y * DF.f f (update (update x i x_1) j y) = DF.f c (x j) * DF.f a (x i) * ∫ (y : Space) (z : Space), DF.f d y * DF.f b z * DF.f f (update (update x j y) i z)
  · simp only [update_comm h,mul_comm (b.f _),mul_comm (a.f _)]
  --> x : X
  --> ⊢ Integrable (uncurry fun y z => DF.f b y * DF.f d z * DF.f f (update (update x i y) j z)) (volume.prod volume)
  · exact (b.d.ig.mul_prod d.d.ig).mul_bdd (f.d.1.comp (by fun_prop)).aestronglyMeasurable (.of_forall fun _ => k _)
lemma ME {i j} (h:i≠j) (g a b f) : Mo i g (Eo j a b f)=Eo j a b (Mo i g f) := by
  ext x; simp only [Ef,Mf,update_of_ne h,←integral_const_mul]; /-> x : X  ⊢ ∫ (a_1 : Space), DF.f g (x i) * (DF.f a (x j) * (DF.f b a_1 * DF.f f (update x j a_1))) = ∫ (a_1 : Space), DF.f a (x j) * (DF.f b a_1 * (DF.f g (x i) * DF.f f (update x j a_1))) -/ exact ic fun _ => by ring
lemma ME1 (i g a b f) : Mo i g (Eo i a b f)=Eo i (ml g a) b f := by ext x; /-> x : X  ⊢ DF.f ((Mo i g) ((Eo i a b) f)) x = DF.f ((Eo i (ml g a) b) f) x -/ simp [Ef,Mf,ml,mul_assoc]
def AS (s:Finset (Fin 30)) (f:H) : Prop := ∀ i∈s, ∀ j∈s, i≠j → ∀ x, f.f (x∘Equiv.swap i j)= -f.f x
lemma Ex {s f i j} (A:AS s f) (hi:i∈s) (hj:j∈s) (h:i≠j) (a b c d) : Eo i a b (Eo j c d f)= -Eo j c b (Eo i a d f) := by
  ext x; rw [fneg,E2 h,E2 h.symm]
  --> x : X
  --> ⊢ DF.f a (x i) * DF.f c (x j) * ∫ (y : Space) (z : Space), DF.f b y * DF.f d z * DF.f f (update (update x i y) j z) = -(DF.f c (x j) * DF.f a (x i) * ∫ (y : Space) (z : Space), DF.f b y * DF.f d z * DF.f f (update (update x j y) i z))
  have this (y z) : f.f (update (update x i y) j z)= -f.f (update (update x j y) i z) := by
    rw [←A i hi j hj h]; congr 1; ext1 k; simp only [comp,update_apply,Equiv.swap_apply_def]; /-> k : Fin 30  ⊢ (if k = j then z else if k = i then y else x k) = if (if k = i then j else if k = j then i else k) = i then z else if (if k = i then j else if k = j then i else k) = j then y else x (if k = i then j else if k = j then i else k) -/ grind
  simp only [this,mul_neg,integral_neg]; /-> ⊢ -(DF.f a (x i) * DF.f c (x j) * ∫ (a : Space) (a_1 : Space), DF.f b a * DF.f d a_1 * DF.f f (update (update x j a) i a_1)) = … -/ ring
def No (s:Finset (Fin 30)) (a b:O) : H→ₗ[ℝ]H := ∑ i∈s, Eo i a b
lemma Nq (s a b f) : No s a b f=∑ i∈s, Eo i a b f := by simp [No]
lemma Na (s a b f g) : IP (No s a b f) g=IP f (No s b a g) := by simp [Nq,Ea]
lemma Nc {s t} (h:Disjoint s t) (a b c d f) : No s a b (No t c d f)=No t c d (No s a b f) := by
  simp only [Nq,map_sum]; rw [sum_comm]; /-> ⊢ ∑ y ∈ s, ∑ x ∈ t, (Eo y a b) ((Eo x c d) f) = ∑ x ∈ s, ∑ i ∈ t, (Eo i c d) ((Eo x a b) f) -/ exact sum_congr rfl fun i p => sum_congr rfl fun j q => Ec (h.forall_ne_finset p q) ..
lemma AS.N {s t f} (A:AS s f) (h:s=t ∨ Disjoint s t) (a b) : AS s (No t a b f) := by
  intro i p j q e x
  --> i : Fin 30;  p : i ∈ s;  j : Fin 30;  q : j ∈ s;  e : i ≠ j;  x : Fin 30 → Space
  --> ⊢ DF.f ((No t a b) f) (x ∘ ⇑(Equiv.swap i j)) = -DF.f ((No t a b) f) x
  simp only [Nq,fsum,←sum_neg_distrib]
  --> ⊢ ∑ i_1 ∈ t, DF.f ((Eo i_1 a b) f) (x ∘ ⇑(Equiv.swap i j)) = ∑ x_1 ∈ t, -DF.f ((Eo x_1 a b) f) x
  refine sum_equiv (Equiv.swap i j) (fun k => by rw [Finset.disjoint_left] at h; rw [Equiv.swap_apply_def]; grind) fun k _ => ?_
  --> k : Fin 30;  x✝ : k ∈ t
  --> ⊢ DF.f ((Eo k a b) f) (x ∘ ⇑(Equiv.swap i j)) = -DF.f ((Eo ((Equiv.swap i j) k) a b) f) x
  have this (y) : update (x∘Equiv.swap i j) k y=update x (Equiv.swap i j k) y∘Equiv.swap i j := by rw [update_comp_equiv]; /-> ⊢ update (x ∘ ⇑(Equiv.swap i j)) k y = update (x ∘ ⇑(Equiv.swap i j)) ((Equiv.symm (Equiv.swap i j)) ((Equiv.swap i j) k)) y -/ simp
  simp only [Ef,this,A i p j q e]; /-> ⊢ DF.f a ((x ∘ ⇑(Equiv.swap i j)) k) * ∫ (y : Space), DF.f b y * -DF.f f (update x ((Equiv.swap i j) k) y) = -(DF.f a (x ((Equiv.swap i j) k)) * ∫ (y : Space), DF.f b y * DF.f f (update x ((Equiv.swap i j) k) y)) -/ simp [integral_neg]
lemma AS.sub {s f g} (A:AS s f) (B:AS s g) : AS s (f-g) := fun i p j q e x => by simp only [fsub,A i p j q e,B i p j q e]; /-> ⊢ -DF.f f x - -DF.f g x = -(DF.f f x - DF.f g x) -/ ring
lemma NN {s f} (A:AS s f) (a b c d) : No s a b (No s c d f)+No s c b (No s a d f)=ip b c•No s a d f+ip b a•No s c d f := by
  simp only [Nq,map_sum,smul_sum]; rw [sum_comm]; simp only [←sum_add_distrib]
  --> ⊢ ∑ x ∈ s, ∑ x_1 ∈ s, ((Eo x a b) ((Eo x_1 c d) f) + (Eo x_1 c b) ((Eo x a d) f)) = ∑ x ∈ s, ((ip b) c • (Eo x a d) f + (ip b) a • (Eo x c d) f)
  refine sum_congr rfl fun i p => ?_
  --> i : Fin 30;  p : i ∈ s
  --> ⊢ ∑ x ∈ s, ((Eo i a b) ((Eo x c d) f) + (Eo x c b) ((Eo i a d) f)) = (ip b) c • (Eo i a d) f + (ip b) a • (Eo i c d) f
  rw [sum_eq_single_of_mem i p fun j q e => by rw [Ex A p q e.symm]; simp,EE,EE]
lemma NC (s a b c d f) : No s a b (No s c d f)-No s c d (No s a b f)=ip b c•No s a d f-ip d a•No s c b f := by
  simp only [Nq,map_sum,smul_sum]; rw [sum_comm]; simp only [←sum_sub_distrib]
  --> ⊢ ∑ x ∈ s, ∑ x_1 ∈ s, ((Eo x a b) ((Eo x_1 c d) f) - (Eo x_1 c d) ((Eo x a b) f)) = ∑ x ∈ s, ((ip b) c • (Eo x a d) f - (ip d) a • (Eo x c b) f)
  refine sum_congr rfl fun i p => ?_
  --> i : Fin 30;  p : i ∈ s
  --> ⊢ ∑ x ∈ s, ((Eo i a b) ((Eo x c d) f) - (Eo x c d) ((Eo i a b) f)) = (ip b) c • (Eo i a d) f - (ip d) a • (Eo i c b) f
  rw [sum_eq_single_of_mem i p fun j q e => by rw [Ec e]; simp,EE,EE]
lemma NP {s f} (A:AS s f) (a b d) : No s a b (No s a d f)=ip b a•No s a d f := by
  linear_combination (norm:=module) (1/2:ℝ)•NN A a b a d
lemma amgm (f g) {t:ℝ} (h:0<t) : -(t*IP f f+IP g g/t) ≤ 2*IP f g := by
  have := IP0 (t•f+g)
  --> this : 0 ≤ (IP (t • f + g)) (t • f + g)
  simp [IPc g f] at this; field_simp; /-> this : 0 ≤ t * (t * (IP f) f + (IP f) g) + (t * (IP f) g + (IP g) g)  ⊢ -(t ^ 2 * (IP f) f + (IP g) g) ≤ t * 2 * (IP f) g -/ nlinarith
lemma cs2 (f g) : IP f g^2 ≤ IP f f*IP g g := by
  have := discrim_le_zero (a:=IP f f) (b:=2*IP f g) (c:=IP g g) fun t => by
    --> t : ℝ  ⊢ 0 ≤ (IP f) f * (t * t) + 2 * (IP f) g * t + (IP g) g
    have := IP0 (t•f+g)
    --> this : 0 ≤ (IP (t • f + g)) (t • f + g)
    simp [IPc g f] at this; /-> this : 0 ≤ t * (t * (IP f) f + (IP f) g) + (t * (IP f) g + (IP g) g) -/ nlinarith
  --> this : discrim ((IP f) f) (2 * (IP f) g) ((IP g) g) ≤ 0
  unfold discrim at this; /-> this : (2 * (IP f) g) ^ 2 - 4 * (IP f) f * (IP g) g ≤ 0 -/ nlinarith
lemma pauli {s f} (A:AS s f) (a) : IP f (No s a a f) ≤ ip a a*IP f f := by
  have := cs2 f (No s a a f)
  --> this : (IP f) ((No s a a) f) ^ 2 ≤ (IP f) f * (IP ((No s a a) f)) ((No s a a) f)
  rw [Na,NP A] at this; simp at this
  --> this : (IP f) ((No s a a) f) ^ 2 ≤ (IP f) f * ((ip a) a * (IP f) ((No s a a) f))
  have := mul_nonneg (ip0 a) (IP0 f)
  --> this : 0 ≤ (ip a) a * (IP f) f
  by_contra! h; /-> h : (ip a) a * (IP f) f < (IP f) ((No s a a) f)  ⊢ False -/ nlinarith
lemma Eadd (i a c b f) : Eo i (a+c) b f=Eo i a b f+Eo i c b f := by ext x; /-> x : X  ⊢ DF.f ((Eo i (a + c) b) f) x = DF.f ((Eo i a b) f + (Eo i c b) f) x -/ simp [Ef,add_mul]
lemma Esm (i) (c:ℝ) (a b f) : Eo i (c•a) b f=c•Eo i a b f := by ext x; /-> x : X  ⊢ DF.f ((Eo i (c • a) b) f) x = DF.f (c • (Eo i a b) f) x -/ simp [Ef,mul_assoc]
lemma Nsum (s) {ι:Type} (K:Finset ι) (c:ι→ℝ) (a:ι→O) (b f) : No s (∑ k∈K, c k•a k) b f=∑ k∈K, c k•No s (a k) b f := by
  ext x; simp only [Nq,fsum,fsm,Ef,sum_mul,mul_sum,mul_assoc]; /-> x : X  ⊢ ∑ i ∈ s, ∑ x_1 ∈ K, c x_1 * (DF.f (a x_1) (x i) * ∫ (y : Space), DF.f b y * DF.f f (update x i y)) = ∑ i ∈ K, ∑ i_1 ∈ s, c i * (DF.f (a i) (x i_1) * ∫ (y : Space), DF.f b y * DF.f f (update x i_1 y)) -/ exact sum_comm
def Go (s:Finset (Fin 30)) (g:O) (f:H) : H := ∑ i∈s, Mo i g f
lemma Gnn (s) {g:O} (h:∀ x, 0 ≤ g.f x) (f) : 0 ≤ IP f (Go s g f) := by
  rw [Go,map_sum]; /-> ⊢ 0 ≤ ∑ x ∈ s, (IP f) ((Mo x g) f) -/ exact sum_nonneg fun i _ => (hIP _ _).nn fun x => by rw [Mf]; /-> i : Fin 30;  x✝ : i ∈ s;  x : X  ⊢ 0 ≤ DF.f f x * (DF.f g (x i) * DF.f f x) -/ nlinarith [mul_nonneg (h (x i)) (sq_nonneg (f.f x))]
lemma GNc {s t} (h:Disjoint s t) (g a b f) : Go s g (No t a b f)=No t a b (Go s g f) := by
  simp only [Go,Nq,map_sum]; /-> ⊢ ∑ x ∈ s, ∑ x_1 ∈ t, (Mo x g) ((Eo x_1 a b) f) = ∑ x ∈ s, ∑ i ∈ t, (Eo i a b) ((Mo x g) f) -/ exact sum_congr rfl fun i p => sum_congr rfl fun j q => ME (h.forall_ne_finset p q) ..
lemma GN (s g a b f) : Go s g (No s a b f)-No s a b (Go s g f)=No s (ml g a) b f-No s a (ml g b) f := by
  simp only [Go,map_sum,Nq,←sum_sub_distrib]
  --> ⊢ ∑ x ∈ s, ∑ x_1 ∈ s, ((Mo x g) ((Eo x_1 a b) f) - (Eo x_1 a b) ((Mo x g) f)) = ∑ x ∈ s, ((Eo x (ml g a) b) f - (Eo x a (ml g b)) f)
  refine sum_congr rfl fun i p => ?_
  --> i : Fin 30;  p : i ∈ s
  --> ⊢ ∑ x ∈ s, ((Mo i g) ((Eo x a b) f) - (Eo x a b) ((Mo i g) f)) = (Eo i (ml g a) b) f - (Eo i a (ml g b)) f
  rw [sum_eq_single_of_mem i p fun j q e => by rw [ME e.symm]; simp,ME1]
  --> ⊢ (Eo i (ml g a) b) f - (Eo i a b) ((Mo i g) f) = (Eo i (ml g a) b) f - (Eo i a (ml g b)) f
  congr 1; ext x; /-> x : X  ⊢ DF.f ((Eo i a b) ((Mo i g) f)) x = DF.f ((Eo i a (ml g b)) f) x -/ simp [Ef,Mf,ml,mul_assoc,mul_left_comm]
lemma Ga (s g f h) : IP (Go s g f) h=IP f (Go s g h) := by simp [Go,Ma]
end W
end
end
section
open MeasureTheory Finset Function Numerics
open Real (exp exp_pos exp_add exp_le_exp)
open scoped Real
set_option maxHeartbeats 1000000
noncomputable section
namespace W
lemma Nadd (s a c b f) : No s (a+c) b f=No s a b f+No s c b f := by simp [Nq,Eadd,sum_add_distrib]
lemma Nsm (s) (c:ℝ) (a b f) : No s (c•a) b f=c•No s a b f := by simp [Nq,Esm,smul_sum]
lemma Na' (s a b f g) : IP f (No s a b g)=IP g (No s b a f) := by rw [IPc,Na]
lemma ipm (g a b) : ip (ml g a) b=ip a (ml g b) := ic fun x => by simp only [ml,mkf]; /-> ⊢ DF.f g x * DF.f a x * DF.f b x = DF.f a x * (DF.f g x * DF.f b x) -/ ring
lemma pairpos {s t} (h:Disjoint s t) {g:O} (p:∀ x, 0 ≤ g.f x) (u f) (θ:ℝ) :
    2*θ*IP f (No s (ml g u) u (No t (ml g u) u f))-θ^2*ip u (ml g u)^2*IP f (No s u u (No t u u f)) ≤ IP f (Go s g (Go t g f)) := by
  simp only [Nq s,Go.eq_1 s,map_sum,mul_sum,←sum_sub_distrib]
  --> ⊢ ∑ x ∈ s, (2 * θ * (IP f) ((Eo x (ml g u) u) ((No t (ml g u) u) f)) - θ ^ 2 * (ip u) (ml g u) ^ 2 * (IP f) ((Eo x u u) ((No t u u) f))) ≤ ∑ x ∈ s, (IP f) ((Mo x g) (Go t g f))
  refine sum_le_sum fun i a => ?_
  --> i : Fin 30;  a : i ∈ s
  --> ⊢ 2 * θ * (IP f) ((Eo i (ml g u) u) ((No t (ml g u) u) f)) - θ ^ 2 * (ip u) (ml g u) ^ 2 * (IP f) ((Eo i u u) ((No t u u) f)) ≤ (IP f) ((Mo i g) (Go t g f))
  simp only [Nq,Go,map_sum,mul_sum,←sum_sub_distrib]
  --> ⊢ ∑ x ∈ t, (2 * θ * (IP f) ((Eo i (ml g u) u) ((Eo x (ml g u) u) f)) - θ ^ 2 * (ip u) (ml g u) ^ 2 * (IP f) ((Eo i u u) ((Eo x u u) f))) ≤ ∑ x ∈ t, (IP f) ((Mo i g) ((Mo x g) f))
  refine sum_le_sum fun j b => ?_
  --> j : Fin 30;  b : j ∈ t
  --> ⊢ 2 * θ * (IP f) ((Eo i (ml g u) u) ((Eo j (ml g u) u) f)) - θ ^ 2 * (ip u) (ml g u) ^ 2 * (IP f) ((Eo i u u) ((Eo j u u) f)) ≤ (IP f) ((Mo i g) ((Mo j g) f))
  have e := h.forall_ne_finset a b
  --> e : i ≠ j
  have P (f) : 0 ≤ IP f (Mo i g (Mo j g f)) := (hIP _ _).nn fun x => by
    --> x : X  ⊢ 0 ≤ DF.f f x * DF.f ((Mo i g) ((Mo j g) f)) x
    simp only [Mf]; /-> ⊢ 0 ≤ DF.f f x * (DF.f g (x i) * (DF.f g (x j) * DF.f f x)) -/ nlinarith [mul_nonneg (mul_nonneg (p (x i)) (p (x j))) (sq_nonneg (f.f x))]
  have P := P (f-θ•Eo i u u (Eo j u u f))
  --> P : 0 ≤ (IP (f - θ • (Eo i u u) ((Eo j u u) f))) ((Mo i g) ((Mo j g) (f - θ • (Eo i u u) ((Eo j u u) f))))
  have q : IP (Eo i u u (Eo j u u f)) (Mo i g (Mo j g f))=IP f (Eo i (ml g u) u (Eo j (ml g u) u f)) := by
    rw [←Ma,←Ma,ME1,ME e.symm,ME1,IPc]
  simp only [map_sub,map_smul,LinearMap.sub_apply,LinearMap.smul_apply,q,ME e.symm,ME1] at P
  --> P : 0 ≤ (IP f) ((Mo i g) ((Mo j g) f)) - θ • (IP f) ((Eo i (ml g u) u) ((Eo j (ml g u) u) f)) - θ • ((IP f) ((Eo i (ml g u) u) ((Eo j (ml g u) u) f)) - θ • (IP ((Eo i u u) ((Eo j u u) f))) ((Eo i (ml g u) u) ((Eo j (ml g u) u) f)))
  simp only [Ea,EE,map_smul,Ec e.symm,smul_eq_mul] at P
  --> P : 0 ≤ (IP f) ((Mo i g) ((Mo j g) f)) - θ * … - θ * (… - θ * ((ip u) (ml g u) * ((ip u) (ml g u) * (IP f) ((Eo i u u) ((Eo j u u) f)))))
  linarith
lemma locb (s) {g:O} (p:∀ x, 0 ≤ g.f x) (u f) (l:0 < ip u (ml g u)) : IP f (No s (ml g u) (ml g u) f) ≤ ip u (ml g u)*IP f (Go s g f) := by
  simp only [Nq,Go,map_sum,mul_sum]
  --> ⊢ ∑ x ∈ s, (IP f) ((Eo x (ml g u) (ml g u)) f) ≤ ∑ i ∈ s, (ip u) (ml g u) * (IP f) ((Mo i g) f)
  refine sum_le_sum fun i a => ?_
  --> i : Fin 30;  a : i ∈ s  ⊢ (IP f) ((Eo i (ml g u) (ml g u)) f) ≤ (ip u) (ml g u) * (IP f) ((Mo i g) f)
  have P := Gnn {i} p (ip u (ml g u)•f-Eo i u (ml g u) f)
  --> P : 0 ≤ (IP ((ip u) (ml g u) • f - (Eo i u (ml g u)) f)) (Go {i} g ((ip u) (ml g u) • f - (Eo i u (ml g u)) f))
  have q : IP (Eo i u (ml g u) f) (Mo i g f)=IP f (Eo i (ml g u) (ml g u) f) := by rw [←Ma,ME1,IPc]
  simp only [Go,sum_singleton,map_sub,map_smul,LinearMap.sub_apply,LinearMap.smul_apply,q,ME1] at P
  --> P : 0 ≤ (ip u) (ml g u) • ((ip u) (ml g u) • (IP f) ((Mo i g) f) - (IP f) ((Eo i (ml g u) (ml g u)) f)) - ((ip u) (ml g u) • (IP f) ((Eo i (ml g u) (ml g u)) f) - (IP ((Eo i u (ml g u)) f)) ((Eo i (ml g u) (ml g u)) f))
  simp only [Ea,EE,map_smul,smul_eq_mul] at P
  --> P : 0 ≤ (ip u) (ml g u) * ((ip u) (ml g u) * (IP f) ((Mo i g) f) - (IP f) ((Eo i (ml g u) (ml g u)) f)) - ((ip u) (ml g u) * (IP f) ((Eo i (ml g u) (ml g u)) f) - (ip u) (ml g u) * (IP f) ((Eo i (ml g u) (ml g u)) f))
  apply le_of_mul_le_mul_left _ l; /-> ⊢ (ip u) (ml g u) * (IP f) ((Eo i (ml g u) (ml g u)) f) ≤ (ip u) (ml g u) * ((ip u) (ml g u) * (IP f) ((Mo i g) f)) -/ linarith
section
variable {u:O} (U:ip u u=1) {s t:Finset (Fin 30)} {f:H} {v:O}
include U
lemma Nsq (s a f) : IP f (No s a a f)=∑ i∈s, IP (Eo i u a f) (Eo i u a f) := by simp [Nq,Ea,EE,U]
lemma F1 (A:AS s f) (V:ip u v=0) : No s v u (No s u u f)=No s v u f := by
  have a := NN A v u u u
  --> a : (No s v u) ((No s u u) f) + (No s u u) ((No s v u) f) = (ip u) u • (No s v u) f + (ip u) v • (No s u u) f
  have b := NC s v u u u f
  --> b : (No s v u) ((No s u u) f) - (No s u u) ((No s v u) f) = (ip u) u • (No s v u) f - (ip u) v • (No s u u) f
  rw [U,V] at a b
  --> a : (No s v u) ((No s u u) f) + (No s u u) ((No s v u) f) = 1 • (No s v u) f + 0 • (No s u u) f
  --> b : (No s v u) ((No s u u) f) - (No s u u) ((No s v u) f) = 1 • (No s v u) f - 0 • (No s u u) f
  linear_combination (norm:=module) (1/2:ℝ)•(a+b)
lemma F2 (A:AS s f) (V:ip u v=0) : No s u u (No s v u f)=0 := by simpa [U,V,F1 U A V] using NN A v u u u
lemma F3 (A:AS s f) (e:No s u u f=f) (V:ip u v=0) : No s u v f=0 := by simpa [e,ipc v,V] using NP A u v u
lemma F4 (A:AS s f) : No s u u (No s u u f)=No s u u f := by simp [NP A,U]
lemma F5 (A:AS s f) (e:No s u u f=f) (V:ip u v=0) (b) : No s u v (No s b u f)=ip v b•f-No s b v f := by
  simpa [e,U,F3 U A e V] using NC s u v b u f
lemma F6 (A:AS s f) (e:No s u u f=f) (V:ip u v=0) : IP (No s v u f) (No s v u f) ≤ ip v v*IP f f := by
  rw [Na,F5 U A e V]; simp [Nsq U]; /-> ⊢ 0 ≤ ∑ i ∈ s, (IP ((Eo i u v) f)) ((Eo i u v) f) -/ exact sum_nonneg fun _ _ => IP0 _
lemma dbl (h:Disjoint s t) (A:AS s f) (B:AS t f) (a:No s u u f=f) (b:No t u u f=f) (K:Finset ℕ) (w:ℕ→ℝ) (v:ℕ→O) (V:∀ k, ip u (v k)=0) (p:∀ k∈K, 0 ≤ w k ∧ 0 < ip (v k) (v k)) :
    IP (∑ k∈K, w k•No s (v k) u (No t (v k) u f)) (∑ k∈K, w k•No s (v k) u (No t (v k) u f)) ≤
    (∑ k∈K, ∑ l∈K, w k*w l*ip (v k) (v l)^2)*IP f f+(∑ k∈K, w k*ip (v k) (v k))*∑ k∈K, w k*IP f (No s (v k) (v k) f) := by
  have X (z:ℕ→H) : IP (∑ k∈K, w k•z k) (∑ k∈K, w k•z k)=∑ k∈K, ∑ l∈K, w k*w l*IP (z k) (z l) := by
    simp only [map_sum,map_smul,LinearMap.sum_apply,LinearMap.smul_apply,smul_eq_mul,mul_sum]
    --> ⊢ ∑ x ∈ K, ∑ i ∈ K, w x * (w i * (IP (z i)) (z x)) = ∑ k ∈ K, ∑ l ∈ K, w k * w l * (IP (z k)) (z l)
    exact sc fun _ => sc fun _ => by rw [IPc]; /-> x✝¹ x✝ : ℕ  ⊢ w x✝¹ * (w x✝ * (IP (z x✝¹)) (z x✝)) = w x✝¹ * w x✝ * (IP (z x✝¹)) (z x✝) -/ ring
  have P (s) : 0 ≤ ∑ k∈K, ∑ l∈K, w k*w l*(ip (v k) (v l)*IP f (No s (v l) (v k) f)) := by
    simp only [Nq,map_sum,mul_sum,sum_comm (t:=s)]
    --> ⊢ 0 ≤ ∑ y ∈ s, ∑ x ∈ K, ∑ x_1 ∈ K, w x * w x_1 * ((ip (v x)) (v x_1) * (IP f) ((Eo y (v x_1) (v x)) f))
    refine sum_nonneg fun i _ => (IP0 _).trans ((X fun k => Eo i (v k) (v k) f).trans (sc fun k => sc fun l => ?_)).le
    --> i : Fin 30;  x✝ : i ∈ s;  k l : ℕ
    --> ⊢ w k * w l * (IP ((Eo i (v k) (v k)) f)) ((Eo i (v l) (v l)) f) = w k * w l * ((ip (v k)) (v l) * (IP f) ((Eo i (v l) (v k)) f))
    rw [IPc,Ea,EE,ipc]; /-> ⊢ w k * w l * (IP f) ((ip (v k)) (v l) • (Eo i (v l) (v k)) f) = … -/ simp
  let T := fun k l => IP f (No s (v l) (v k) (No t (v l) (v k) f))
  let n := fun k => IP f (No s (v k) (v k) f)
  have T1 (k l) : T k l=∑ j∈t, ∑ i∈s, IP (Eo i u (v l) (Eo j u (v l) f)) (Eo i u (v k) (Eo j u (v k) f)) := by
    simp only [T,Nq,map_sum]; rw [sum_comm]
    --> ⊢ ∑ y ∈ s, ∑ x ∈ t, (IP f) ((Eo y (v l) (v k)) ((Eo x (v l) (v k)) f)) = …
    rw [sum_comm]
    --> ⊢ ∑ y ∈ t, ∑ x ∈ s, (IP f) ((Eo x (v l) (v k)) ((Eo y (v l) (v k)) f)) = …
    exact sum_congr rfl fun j q => sum_congr rfl fun i p => by simp [Ea,EE,U,Ec (h.forall_ne_finset p q).symm]
  have T2 (k) : T k k ≤ ip (v k) (v k)*n k := by
    simp only [T,n,Nq s,map_sum,mul_sum]
    --> ⊢ ∑ x ∈ s, (IP f) ((Eo x (v k) (v k)) ((No t (v k) (v k)) f)) ≤ ∑ i ∈ s, (ip (v k)) (v k) * (IP f) ((Eo i (v k) (v k)) f)
    refine sum_le_sum fun i q => ?_
    --> i : Fin 30;  q : i ∈ s
    --> ⊢ (IP f) ((Eo i (v k) (v k)) ((No t (v k) (v k)) f)) ≤ (ip (v k)) (v k) * (IP f) ((Eo i (v k) (v k)) f)
    have d : Disjoint t {i} := by simpa using disjoint_left.1 h q
    have := pauli (B.N (.inr d) u (v k)) (v k)
    --> this : (IP ((No {i} u (v k)) f)) ((No t (v k) (v k)) ((No {i} u (v k)) f)) ≤ (ip (v k)) (v k) * (IP ((No {i} u (v k)) f)) ((No {i} u (v k)) f)
    rw [Nc d] at this; /-> this : (IP ((No {i} u (v k)) f)) ((No {i} u (v k)) ((No t (v k) (v k)) f)) ≤ … -/ simpa [Nq {i},Ea,EE,U] using this
  have T3 (k) (a:k∈K) (l) (b:l∈K) : 2*T k l ≤ ip (v k) (v k)*n l+n k*ip (v l) (v l) := by
    have a := (p k a).2
    --> a : 0 < (ip (v k)) (v k)
    have b := (p l b).2
    --> b : 0 < (ip (v l)) (v l)
    have z (r:ℝ) (o:0<r) : 2*T k l ≤ r*T l l+T k k/r := by
      simp only [T1,mul_sum,sum_div,←sum_add_distrib]
      --> ⊢ ∑ x ∈ t, ∑ i ∈ s, 2 * (IP ((Eo i u (v l)) ((Eo x u (v l)) f))) ((Eo i u (v k)) ((Eo x u (v k)) f)) ≤ ∑ x ∈ t, ∑ x_1 ∈ s, (r * (IP ((Eo x_1 u (v l)) ((Eo x u (v l)) f))) ((Eo x_1 u (v l)) ((Eo x u (v l)) f)) + (IP ((Eo x_1 u (v k)) ((Eo x u (v k)) f))) ((Eo x_1 u (v k)) ((Eo x u (v k)) f)) / r)
      refine sum_le_sum fun j _ => sum_le_sum fun i _ => ?_
      --> j : Fin 30;  x✝¹ : j ∈ t;  i : Fin 30;  x✝ : i ∈ s
      --> ⊢ 2 * (IP ((Eo i u (v l)) ((Eo j u (v l)) f))) ((Eo i u (v k)) ((Eo j u (v k)) f)) ≤ r * (IP ((Eo i u (v l)) ((Eo j u (v l)) f))) ((Eo i u (v l)) ((Eo j u (v l)) f)) + (IP ((Eo i u (v k)) ((Eo j u (v k)) f))) ((Eo i u (v k)) ((Eo j u (v k)) f)) / r
      have z (f g) := amgm f (-g) o
      --> z : ∀ (f g : H), -(r * (IP f) f + (IP (-g)) (-g) / r) ≤ 2 * (IP f) (-g)
      simp only [map_neg,LinearMap.neg_apply,neg_neg,mul_neg,neg_le_neg_iff] at z; /-> z : ∀ (f g : H), 2 * (IP f) g ≤ r * (IP f) f + (IP g) g / r -/ exact z _ _
    grw [z _ (div_pos a b),T2,T2]; apply le_of_eq; /-> ⊢ (ip (v k)) (v k) / (ip (v l)) (v l) * ((ip (v l)) (v l) * n l) + (ip (v k)) (v k) * n k / ((ip (v k)) (v k) / (ip (v l)) (v l)) = … -/ field_simp
  have Q : ∑ k∈K, ∑ l∈K, (w k*w l*IP (No s (v k) u (No t (v k) u f)) (No s (v l) u (No t (v l) u f))+w k*w l*(ip (v k) (v l)*IP f (No s (v l) (v k) f))+w k*w l*(ip (v k) (v l)*IP f (No t (v l) (v k) f))) ≤
      ∑ k∈K, ∑ l∈K, (w k*w l*ip (v k) (v l)^2*IP f f+((w k*ip (v k) (v k))*(w l*n l)+(w k*n k)*(w l*ip (v l) (v l)))/2) := by
    refine sum_le_sum fun k x => sum_le_sum fun l y => ?_
    --> k : ℕ;  x : k ∈ K;  l : ℕ;  y : l ∈ K
    --> ⊢ w k * w l * (IP ((No s (v k) u) ((No t (v k) u) f))) ((No s (v l) u) ((No t (v l) u) f)) + w k * w l * ((ip (v k)) (v l) * (IP f) ((No s (v l) (v k)) f)) + w k * w l * ((ip (v k)) (v l) * (IP f) ((No t (v l) (v k)) f)) ≤ w k * w l * (ip (v k)) (v l) ^ 2 * (IP f) f + (w k * (ip (v k)) (v k) * (w l * n l) + w k * n k * (w l * (ip (v l)) (v l))) / 2
    have := mul_le_mul_of_nonneg_left (T3 k x l y) (mul_nonneg (p k x).1 (p l y).1)
    --> this : w k * w l * (2 * T k l) ≤ w k * w l * ((ip (v k)) (v k) * n l + n k * (ip (v l)) (v l))
    rw [Na,Nc h,Nc h,F5 U A a (V k),Na]
    --> ⊢ w k * w l * (IP f) ((No t u (v k)) ((No t (v l) u) ((ip (v k)) (v l) • f - (No s (v l) (v k)) f))) + … + … ≤ …
    simp only [map_sub,map_smul,Nc h.symm,F5 U B b (V k),smul_eq_mul,T] at this ⊢
    --> this : w k * w l * (2 * (IP f) ((No s (v l) (v k)) ((No t (v l) (v k)) f))) ≤ …
    --> ⊢ w k * w l * ((ip (v k)) (v l) * ((ip (v k)) (v l) * (IP f) f - (IP f) ((No t (v l) (v k)) f)) - ((ip (v k)) (v l) * (IP f) ((No s (v l) (v k)) f) - (IP f) ((No s (v l) (v k)) ((No t (v l) (v k)) f)))) + … + … ≤ …
    linarith
  rw [X]; simp only [sum_add_distrib,←sum_div,←sum_mul_sum,n] at Q
  --> ⊢ ∑ k ∈ K, ∑ l ∈ K, w k * w l * (IP ((No s (v k) u) ((No t (v k) u) f))) ((No s (v l) u) ((No t (v l) u) f)) ≤ …
  simp only [←sum_mul] at Q
  linarith [P s,P t]
lemma core (h:Disjoint s t) (A:AS s f) (B:AS t f) (N:IP f f=1) (K:Finset ℕ) (m θ w l:ℕ→ℝ) (S:ℕ→ℕ→ℝ) (g:ℕ→O) (τ ε c Δ:ℝ)
    (g0:∀ k x, 0 ≤ (g k).f x) (hw:∀ k, w k=m k*θ k) (hl:∀ k, ip u (ml (g k) u)=l k) (hS:∀ k j, S k j=ip (ml (g k) u) (ml (g j) u)-l k*l j)
    (p:∀ k∈K, 0 ≤ m k ∧ 0 ≤ θ k ∧ 0<l k ∧ 0<S k k) (he:ε=τ*∑ k∈K, w k*S k k) (c1:c<Δ) (c2:0<τ) (c3:1/τ ≤ 2*Δ-c)
    (c4:c+τ*(∑ k∈K, ∑ j∈K, w k*w j*S k j^2)+((1+ε)^2+1)/(Δ-c)*(∑ k∈K, ∑ j∈K, w k*l k*(w j*l j)*S k j) ≤ ∑ k∈K, w k*l k^2*(2-θ k+ε)) :
    c-2*Δ+Δ*(IP f (No s u u f)+IP f (No t u u f)) ≤ ∑ k∈K, (m k*IP f (Go s (g k) (Go t (g k) f))+ε*(w k*l k)*IP f (Go s (g k) f)) := by
  obtain ⟨v,hv⟩ : ∃ v:ℕ→O, ∀ k, ml (g k) u=v k+l k•u := ⟨fun k => ml (g k) u-l k•u,by simp⟩
  have V (k) : ip u (v k)=0 := by simpa [hv,U] using hl k
  have SS (k j) : ip (v k) (v j)=S k j := by simp [hS,hv,U,V,ipc (v k) u]
  have w0 (k) (a:k∈K) : 0 ≤ w k := hw k ▸ mul_nonneg (p k a).1 (p k a).2.1
  have e0 : 0 ≤ ε := he ▸ mul_nonneg c2.le (sum_nonneg fun k a => mul_nonneg (w0 k a) (p k a).2.2.2.le)
  obtain ⟨F,e⟩ : ∃ F, No s u u (No t u u f)=F := ⟨_,rfl⟩
  have e' : No t u u (No s u u f)=F := by rw [←Nc h,e]
  have A1 := A.N (.inr h) u u
  --> A1 : AS s ((No t u u) f)
  have B1 := B.N (.inr h.symm) u u
  --> B1 : AS t ((No s u u) f)
  have A2 : AS s F := e ▸ A1.N (.inl rfl) u u
  have B2 : AS t F := e' ▸ B1.N (.inl rfl) u u
  have a : No s u u F=F := by rw [←e,F4 U A1]
  have b : No t u u F=F := by rw [←e',F4 U B1]
  have FI (z) : IP F z=IP f (No s u u (No t u u z)) := by rw [←e',Na,Na]
  have FF : IP F F=IP f F := by rw [FI,b,a]
  have k1 : ∑ k∈K, (w k*l k^2*(2-θ k+ε)*IP f F+2*(1+ε)*(w k*l k*IP f (No s (v k) u F))+2*(w k*l k*IP f (No t (v k) u F))+2*(w k*IP f (No s (v k) u (No t (v k) u F)))+ε*(w k*IP F (No s (v k) (v k) F))) ≤ ∑ k∈K, (m k*IP f (Go s (g k) (Go t (g k) f))+ε*(w k*l k)*IP f (Go s (g k) f)) := by
    refine sum_le_sum fun k o => ?_
    --> k : ℕ;  o : k ∈ K
    --> ⊢ w k * l k ^ 2 * (2 - θ k + ε) * (IP f) F + 2 * (1 + ε) * (w k * l k * (IP f) ((No s (v k) u) F)) + 2 * (w k * l k * (IP f) ((No t (v k) u) F)) + 2 * (w k * (IP f) ((No s (v k) u) ((No t (v k) u) F))) + ε * (w k * (IP F) ((No s (v k) (v k)) F)) ≤ m k * (IP f) (Go s (g k) (Go t (g k) f)) + ε * (w k * l k) * (IP f) (Go s (g k) f)
    have x1 : No s (v k) u (No t u u f)=No s (v k) u F := by rw [←e,F1 U A1 (V k)]
    have x2 : No s u u (No t (v k) u f)=No t (v k) u F := by rw [←e',F1 U B1 (V k),Nc h]
    have x3 : No s (v k) u (No t (v k) u f)=No s (v k) u (No t (v k) u F) := by rw [←x2,F1 U (A.N (.inr h) _ _) (V k)]
    have x4 (z) : IP F (No s (v k) u z)=0 := by rw [Na',F3 U A2 a (V k)]; /-> ⊢ (IP z) 0 = 0 -/ simp
    have y1 := pairpos h (g0 k) u f (θ k)
    --> y1 : 2 * θ k * (IP f) ((No s (ml (g k) u) u) ((No t (ml (g k) u) u) f)) - θ k ^ 2 * (ip u) (ml (g k) u) ^ 2 * (IP f) ((No s u u) ((No t u u) f)) ≤ (IP f) (Go s (g k) (Go t (g k) f))
    have y2 := locb s (g0 k) u F (hl k ▸ (p k o).2.2.1)
    --> y2 : (IP F) ((No s (ml (g k) u) (ml (g k) u)) F) ≤ (ip u) (ml (g k) u) * (IP F) (Go s (g k) F)
    rw [hl] at y1 y2
    --> y1 : … - θ k ^ 2 * l k ^ 2 * (IP f) ((No s u u) ((No t u u) f)) ≤ (IP f) (Go s (g k) (Go t (g k) f))
    --> y2 : (IP F) ((No s (ml (g k) u) (ml (g k) u)) F) ≤ l k * (IP F) (Go s (g k) F)
    simp only [hv,Nadd,Nsm,map_add,map_smul,smul_eq_mul,x1,x2,x3,e] at y1 y2
    --> y1 : 2 * θ k * ((IP f) ((No s (v k) u) ((No t (v k) u) F)) + l k * (IP f) ((No t (v k) u) F) + l k * ((IP f) ((No s (v k) u) F) + l k * (IP f) F)) - θ k ^ 2 * l k ^ 2 * (IP f) F ≤ (IP f) (Go s (g k) (Go t (g k) f))
    --> y2 : (IP F) ((No s (v k) (v k + l k • u)) F) + l k * (IP F) ((No s u (v k + l k • u)) F) ≤ l k * (IP F) (Go s (g k) F)
    rw [Na' s (v k),Na' s u] at y2
    --> y2 : (IP F) ((No s (v k + l k • u) (v k)) F) + l k * (IP F) ((No s (v k + l k • u) u) F) ≤ l k * (IP F) (Go s (g k) F)
    simp only [Nadd,Nsm,map_add,map_smul,smul_eq_mul,x4,F3 U A2 a (V k),a,map_zero,FF] at y2
    --> y2 : (IP F) ((No s (v k) (v k)) F) + l k * 0 + l k * (0 + l k * (IP f) F) ≤ l k * (IP F) (Go s (g k) F)
    have y3 := Gnn s (g0 k) (f-F)
    --> y3 : 0 ≤ (IP (f - F)) (Go s (g k) (f - F))
    have y4 := congrArg (IP f) (GN s (g k) u u F)
    --> y4 : (IP f) (Go s (g k) ((No s u u) F) - (No s u u) (Go s (g k) F)) = (IP f) ((No s (ml (g k) u) u) F - (No s u (ml (g k) u)) F)
    rw [map_sub,map_sub,Na' s u (ml _ _),a] at y4
    --> y4 : (IP f) (Go s (g k) F) - (IP f) ((No s u u) (Go s (g k) F)) = (IP f) ((No s (ml (g k) u) u) F) - (IP F) ((No s (ml (g k) u) u) f)
    simp only [hv,Nadd,Nsm,map_add,map_smul,smul_eq_mul,x4,a,Na' s u u F] at y4
    --> y4 : … = (IP f) ((No s (v k) u) F) + l k * (IP f) F - (0 + l k * (IP f) F)
    have y5 := FI (Go s (g k) F)
    --> y5 : (IP F) (Go s (g k) F) = (IP f) ((No s u u) ((No t u u) (Go s (g k) F)))
    rw [←GNc h,b] at y5
    --> y5 : (IP F) (Go s (g k) F) = (IP f) ((No s u u) (Go s (g k) F))
    rw [show Go s (g k) (f-F)=Go s (g k) f-Go s (g k) F by simp [Go]] at y3
    --> y3 : 0 ≤ (IP (f - F)) (Go s (g k) f - Go s (g k) F)
    simp only [map_sub,LinearMap.sub_apply] at y3
    --> y3 : 0 ≤ (IP f) (Go s (g k) f) - (IP F) (Go s (g k) f) - ((IP f) (Go s (g k) F) - (IP F) (Go s (g k) F))
    rw [←Ga _ _ F f,IPc (Go ..)] at y3
    --> y3 : 0 ≤ (IP f) (Go s (g k) f) - (IP f) (Go s (g k) F) - ((IP f) (Go s (g k) F) - (IP F) (Go s (g k) F))
    have y6 : IP F (Go s (g k) F) ≤ IP f (Go s (g k) f)-2*IP f (No s (v k) u F) := by linarith
    have z1 := mul_le_mul_of_nonneg_left y1 (p k o).1
    --> z1 : m k * (2 * θ k * ((IP f) ((No s (v k) u) ((No t (v k) u) F)) + l k * (IP f) ((No t (v k) u) F) + l k * ((IP f) ((No s (v k) u) F) + l k * (IP f) F)) - θ k ^ 2 * l k ^ 2 * (IP f) F) ≤ m k * (IP f) (Go s (g k) (Go t (g k) f))
    have z2 := mul_le_mul_of_nonneg_left (y2.trans (mul_le_mul_of_nonneg_left y6 (p k o).2.2.1.le)) (mul_nonneg e0 (w0 k o))
    --> z2 : ε * w k * ((IP F) ((No s (v k) (v k)) F) + l k * 0 + l k * (0 + l k * (IP f) F)) ≤ ε * w k * (l k * ((IP f) (Go s (g k) f) - 2 * (IP f) ((No s (v k) u) F)))
    rw [hw] at z2 ⊢; /-> z2 : ε * (m k * θ k) * … ≤ ε * (m k * θ k) * …  ⊢ m k * θ k * l k ^ 2 * (2 - θ k + ε) * (IP f) F + 2 * (1 + ε) * (m k * θ k * l k * (IP f) ((No s (v k) u) F)) + 2 * (m k * θ k * l k * (IP f) ((No t (v k) u) F)) + 2 * (m k * θ k * …) + ε * (m k * θ k * (IP F) ((No s (v k) (v k)) F)) ≤ … + ε * (m k * θ k * l k) * (IP f) (Go s (g k) f) -/ linarith
  refine le_trans ?_ k1
  --> ⊢ … ≤ ∑ k ∈ K, (w k * l k ^ 2 * (2 - θ k + ε) * (IP f) F + 2 * (1 + ε) * (w k * l k * (IP f) ((No s (v k) u) F)) + 2 * (w k * l k * (IP f) ((No t (v k) u) F)) + 2 * (w k * (IP f) ((No s (v k) u) ((No t (v k) u) F))) + ε * (w k * (IP F) ((No s (v k) (v k)) F)))
  simp only [sum_add_distrib,←mul_sum,←sum_mul]
  --> ⊢ … ≤ (∑ i ∈ K, w i * l i ^ 2 * (2 - θ i + ε)) * (IP f) F + 2 * (1 + ε) * ∑ i ∈ K, w i * l i * (IP f) ((No s (v i) u) F) + 2 * ∑ i ∈ K, w i * l i * (IP f) ((No t (v i) u) F) + 2 * ∑ i ∈ K, w i * (IP f) ((No s (v i) u) ((No t (v i) u) F)) + ε * ∑ i ∈ K, w i * (IP F) ((No s (v i) (v i)) F)
  have d := dbl U h A2 B2 a b K w v V fun k o => ⟨w0 k o,SS k k ▸ (p k o).2.2.2⟩
  --> d : (IP (∑ k ∈ K, w k • (No s (v k) u) ((No t (v k) u) F))) (∑ k ∈ K, w k • (No s (v k) u) ((No t (v k) u) F)) ≤ (∑ k ∈ K, ∑ l ∈ K, w k * w l * (ip (v k)) (v l) ^ 2) * (IP F) F + (∑ k ∈ K, w k * (ip (v k)) (v k)) * ∑ k ∈ K, w k * (IP F) ((No s (v k) (v k)) F)
  simp only [SS,FF] at d
  --> d : … ≤ (∑ x ∈ K, ∑ x_1 ∈ K, w x * w x_1 * S x x_1 ^ 2) * (IP f) F + (∑ x ∈ K, w x * S x x) * …
  set D := ∑ k∈K, w k•No s (v k) u (No t (v k) u F)
  set z := ∑ k∈K, (w k*l k)•v k
  have Z : ip u z=0 := by simp [z,V]
  have ZZ : ∑ k∈K, ∑ j∈K, w k*l k*(w j*l j)*S k j=ip z z := by
    simp only [z,map_sum,map_smul,LinearMap.sum_apply,LinearMap.smul_apply,smul_eq_mul,mul_sum]
    --> ⊢ … = ∑ x ∈ K, ∑ i ∈ K, w x * l x * (w i * l i * (ip (v i)) (v x))
    exact sc fun _ => sc fun _ => by rw [ipc,SS]; /-> x✝¹ x✝ : ℕ  ⊢ w x✝¹ * l x✝¹ * (w x✝ * l x✝) * S x✝¹ x✝ = w x✝¹ * l x✝¹ * (w x✝ * l x✝ * S x✝¹ x✝) -/ ring
  have r1 (s) : ∑ k∈K, w k*l k*IP f (No s (v k) u F)=IP f (No s z u F) := by simp [z,Nsum]
  have r2 : ∑ k∈K, w k*IP f (No s (v k) u (No t (v k) u F))=IP f D := by simp [D]
  have D1 : No s u u D=0 := by simp [D,F2 U (A2.N (.inr h) _ _) (V _)]
  have D2 : No t u u D=0 := by simp [D,Nc h.symm,F2 U B2 (V _)]
  rw [r1,r1,r2]; rw [ZZ] at c4
  --> c4 : … + ((1 + ε) ^ 2 + 1) / (Δ - c) * (ip z) z ≤ …
  --> ⊢ … ≤ … + 2 * (1 + ε) * (IP f) ((No s z u) F) + 2 * (IP f) ((No t z u) F) + 2 * (IP f) D + …
  have dc := sub_pos.2 c1
  --> dc : 0 < Δ - c
  have q1 := amgm (No t u u f-F) ((1+ε)•No s z u F) dc
  --> q1 : -((Δ - c) * (IP ((No t u u) f - F)) ((No t u u) f - F) + (IP ((1 + ε) • (No s z u) F)) ((1 + ε) • (No s z u) F) / (Δ - c)) ≤ 2 * (IP ((No t u u) f - F)) ((1 + ε) • (No s z u) F)
  have q2 := amgm (No s u u f-F) (No t z u F) dc
  --> q2 : -((Δ - c) * (IP ((No s u u) f - F)) ((No s u u) f - F) + (IP ((No t z u) F)) ((No t z u) F) / (Δ - c)) ≤ 2 * (IP ((No s u u) f - F)) ((No t z u) F)
  have q3 := amgm (f-No s u u f-No t u u f+F) D (one_div_pos.2 c2)
  --> q3 : -(1 / τ * (IP (f - (No s u u) f - (No t u u) f + F)) (f - (No s u u) f - (No t u u) f + F) + (IP D) D / (1 / τ)) ≤ 2 * (IP (f - (No s u u) f - (No t u u) f + F)) D
  have q4 := mul_le_mul_of_nonneg_right c3 (IP0 (f-No s u u f-No t u u f+F))
  --> q4 : 1 / τ * (IP (f - (No s u u) f - (No t u u) f + F)) (f - (No s u u) f - (No t u u) f + F) ≤ (2 * Δ - c) * (IP (f - (No s u u) f - (No t u u) f + F)) (f - (No s u u) f - (No t u u) f + F)
  simp only [map_sub,map_add,map_smul,LinearMap.sub_apply,LinearMap.add_apply,LinearMap.smul_apply,smul_eq_mul,Na _ u u,FI,a,b,e,e',F4 U A,F4 U B,D1,D2,map_zero,N,Nc h.symm u u z,Nc h u u z,F2 U A2 Z,F2 U B2 Z,one_div,div_inv_eq_mul] at q1 q2 q3 q4
  --> q1 : -((Δ - c) * ((IP f) ((No t u u) f) - (IP f) F - ((IP f) F - (IP f) F)) + (1 + ε) * ((1 + ε) * (IP ((No s z u) F)) ((No s z u) F)) / (Δ - c)) ≤ 2 * ((1 + ε) * ((IP f) ((No s z u) F) - 0))
  --> q2 : -((Δ - c) * ((IP f) ((No s u u) f) - (IP f) F - ((IP f) F - (IP f) F)) + …) ≤ 2 * ((IP f) ((No t z u) F) - 0)
  --> q3 : -(τ⁻¹ * (1 - (IP f) ((No s u u) f) - (IP f) ((No t u u) f) + (IP f) F - ((IP f) ((No s u u) f) - (IP f) ((No s u u) f) - (IP f) F + (IP f) F) - ((IP f) ((No t u u) f) - (IP f) F - (IP f) ((No t u u) f) + (IP f) F) + ((IP f) F - (IP f) F - (IP f) F + (IP f) F)) + (IP D) D * τ) ≤ 2 * ((IP f) D - 0 - 0 + 0)
  have z1 := mul_le_mul_of_nonneg_left (F6 U A2 a Z) (div_nonneg (sq_nonneg (1+ε)) dc.le)
  --> z1 : (1 + ε) ^ 2 / (Δ - c) * (IP ((No s z u) F)) ((No s z u) F) ≤ (1 + ε) ^ 2 / (Δ - c) * ((ip z) z * (IP F) F)
  have z2 := div_le_div_of_nonneg_right (F6 U B2 b Z) dc.le
  --> z2 : (IP ((No t z u) F)) ((No t z u) F) / (Δ - c) ≤ (ip z) z * (IP F) F / (Δ - c)
  have z3 := mul_le_mul_of_nonneg_right c4 (IP0 F)
  --> z3 : (c + τ * ∑ k ∈ K, ∑ j ∈ K, w k * w j * S k j ^ 2 + ((1 + ε) ^ 2 + 1) / (Δ - c) * (ip z) z) * (IP F) F ≤ (∑ k ∈ K, w k * l k ^ 2 * (2 - θ k + ε)) * (IP F) F
  rw [FF] at z1 z2 z3
  --> z1 : (1 + ε) ^ 2 / (Δ - c) * (IP ((No s z u) F)) ((No s z u) F) ≤ (1 + ε) ^ 2 / (Δ - c) * ((ip z) z * (IP f) F)
  --> z2 : (IP ((No t z u) F)) ((No t z u) F) / (Δ - c) ≤ (ip z) z * (IP f) F / (Δ - c)
  --> z3 : … * (IP f) F ≤ … * (IP f) F
  linear_combination q1+q2+q3+q4+z1+z2+z3+τ*d-he*∑ k∈K, w k*IP F (No s (v k) (v k) F)
end
end W
end
end
section
open MeasureTheory Finset Function Numerics
open Real (exp exp_pos exp_add exp_le_exp)
open scoped Real
set_option maxHeartbeats 1000000
noncomputable section
namespace W
abbrev UI := unitInterval
abbrev Q := Fin 3→UI
lemma hu (f:UI→ℝ) (h:Continuous f:=by fun_prop) : HI f (∫ x, f x) := hi (h.integrable_of_hasCompactSupport (.of_compactSpace _))
lemma hq (f:Q→ℝ) (h:Continuous f:=by fun_prop) : HI f (∫ x, f x) := hi (h.integrable_of_hasCompactSupport (.of_compactSpace _))
lemma huc (c:ℝ) : HI (fun _:UI => c) c := ⟨integrable_const _,by simp⟩
lemma hqc (c:ℝ) : HI (fun _:Q => c) c := ⟨integrable_const _,by simp⟩
lemma iu (f:ℝ→ℝ) : ∫ t:UI, f t=∫ t in (0:ℝ)..1, f t := by
  rw [intervalIntegral.integral_of_le zero_le_one,←integral_Icc_eq_integral_Ioc]; exact integral_subtype measurableSet_Icc f
lemma ftc {G G' f:ℝ→ℝ} (d:∀ t∈Set.Icc (0:ℝ) 1, HasDerivAt G (G' t) t) (c:Continuous f) (l:∀ t, G' t ≤ f t) : G 1-G 0 ≤ ∫ t:UI, f t := by
  rw [iu]; /-> ⊢ G 1 - G 0 ≤ ∫ (t : ℝ) in 0..1, f t -/ exact intervalIntegral.sub_le_integral_of_hasDeriv_right_of_le zero_le_one (fun t h => (d t h).continuousAt.continuousWithinAt) (fun t h => (d t (Set.Ioo_subset_Icc_self h)).hasDerivWithinAt) c.integrableOn_Icc fun t _ => l t
lemma poi1 {f g:ℝ→ℝ} (d:∀ t, HasDerivAt f (g t) t) (c:Continuous g) : 9.79*∫ t:UI, (f t-∫ s:UI, f s)^2 ≤ ∫ t:UI, g t^2 := by
  have cf : Continuous f := continuous_iff_continuousAt.2 fun t => (d t).continuousAt
  have F1 := ((hu fun t => f t).sub (huc (∫ s:UI, f s))).2
  --> F1 : ∫ (x : ↑UI), (fun x => f ↑x - ∫ (s : ↑UI), f ↑s) x = (∫ (x : ↑UI), f ↑x) - ∫ (s : ↑UI), f ↑s
  rw [sub_self] at F1
  --> F1 : ∫ (x : ↑UI), (fun x => f ↑x - ∫ (s : ↑UI), f ↑s) x = 0
  generalize (∫ s:UI, f s)=m at *
  --> m : ℝ;  F1 : ∫ (x : ↑UI), (fun x => f ↑x - m) x = 0
  --> ⊢ 9.79 * ∫ (t : ↑UI), (f ↑t - m) ^ 2 ≤ ∫ (t : ↑UI), g ↑t ^ 2
  rw [iu fun t => f t-m] at F1
  --> F1 : ∫ (t : ℝ) in 0..1, f t - m = 0
  have F (t) := (Continuous.integral_hasStrictDerivAt (f:=fun t => f t-m) (by fun_prop) 0 t).hasDerivAt
  --> F : ∀ (t : ℝ), HasDerivAt (fun u => ∫ (x : ℝ) in 0..u, f x - m) (f t - m) t
  have T (t) (h:t∈Set.Icc (0:ℝ) 1) : HasDerivAt (fun t => Real.tan (3.13*(t-1/2))) ((1+Real.tan (3.13*(t-1/2))^2)*3.13) t := by
    have : 0<Real.cos (3.13*(t-1/2)) := Real.cos_pos_of_mem_Ioo ⟨by linarith [h.1,Real.pi_gt_d2],by linarith [h.2,Real.pi_gt_d2]⟩
    refine ((Real.hasDerivAt_tan this.ne').comp t (((hasDerivAt_id' t).sub_const (1/2)).const_mul 3.13)).congr_deriv ?_
    --> ⊢ 1 / Real.cos (3.13 * (t - 1 / 2)) ^ 2 * (3.13 * 1) = (1 + Real.tan (3.13 * (t - 1 / 2)) ^ 2) * 3.13
    rw [←Real.inv_one_add_tan_sq this.ne']; /-> ⊢ 1 / (1 + Real.tan (3.13 * (t - 1 / 2)) ^ 2)⁻¹ * (3.13 * 1) = (1 + Real.tan (3.13 * (t - 1 / 2)) ^ 2) * 3.13 -/ simp
  have := ftc (f:=fun t => g t^2-9.79*(f t-m)^2) (fun t h => (((F t).fun_mul ((d t).sub_const m)).const_mul (-2*3.13^2)).fun_sub (((T t h).fun_mul ((F t).fun_mul (F t))).const_mul (3.13^3))) (by fun_prop) fun t => by
    --> t : ℝ
    --> ⊢ -2 * 3.13 ^ 2 * ((f t - m) * (f t - m) + (∫ (x : ℝ) in 0..t, f x - m) * g t) - 3.13 ^ 3 * ((1 + Real.tan (3.13 * (t - 1 / 2)) ^ 2) * 3.13 * ((∫ (x : ℝ) in 0..t, f x - m) * ∫ (x : ℝ) in 0..t, f x - m) + Real.tan (3.13 * (t - 1 / 2)) * (((f t - m) * ∫ (x : ℝ) in 0..t, f x - m) + (∫ (x : ℝ) in 0..t, f x - m) * (f t - m))) ≤ g t ^ 2 - 9.79 * (f t - m) ^ 2
    generalize (∫ x in (0:ℝ)..t, f x-m)=F; generalize Real.tan _=T
    --> F T : ℝ
    --> ⊢ -2 * 3.13 ^ 2 * ((f t - m) * (f t - m) + F * g t) - 3.13 ^ 3 * ((1 + T ^ 2) * 3.13 * (F * F) + T * ((f t - m) * F + F * (f t - m))) ≤ g t ^ 2 - 9.79 * (f t - m) ^ 2
    nlinarith [sq_nonneg (g t+3.13^2*F),sq_nonneg (f t-m+3.13*T*F),sq_nonneg (f t-m)]
  --> this : -2 * 3.13 ^ 2 * ((∫ (x : ℝ) in 0..1, f x - m) * (f 1 - m)) - 3.13 ^ 3 * (Real.tan (3.13 * (1 - 1 / 2)) * ((∫ (x : ℝ) in 0..1, f x - m) * ∫ (x : ℝ) in 0..1, f x - m)) - (-2 * 3.13 ^ 2 * ((∫ (x : ℝ) in 0..0, f x - m) * (f 0 - m)) - 3.13 ^ 3 * (Real.tan (3.13 * (0 - 1 / 2)) * ((∫ (x : ℝ) in 0..0, f x - m) * ∫ (x : ℝ) in 0..0, f x - m))) ≤ ∫ (t : ↑UI), g ↑t ^ 2 - 9.79 * (f ↑t - m) ^ 2
  rw [((hu _).sub ((hu _).cm _)).2,F1] at this
  --> this : -2 * 3.13 ^ 2 * (0 * (f 1 - m)) - 3.13 ^ 3 * (Real.tan (3.13 * (1 - 1 / 2)) * (0 * 0)) - … ≤ (∫ (x : ↑UI), g ↑x ^ 2) - 9.79 * ∫ (x : ↑UI), (f ↑x - m) ^ 2
  simpa using this
lemma fac1 {f g:ℝ→ℝ} (d:∀ t, HasDerivAt f (g t) t) (c:Continuous g) (a b:ℝ) : 2*a*f 1+2*b*f 0-(a^2+b^2)/2 ≤ ∫ t:UI, g t^2+2*(a+b)*f t := by
  have cf : Continuous f := continuous_iff_continuousAt.2 fun t => (d t).continuousAt
  have I := fun t:ℝ => hasDerivAt_id' t
  --> I : ∀ (t : ℝ), HasDerivAt (fun x => x) 1 t
  have := ftc (f:=fun t => g t^2+2*(a+b)*f t) (fun t h => (((((I t).const_mul (a+b)).sub_const b).fun_mul (d t)).const_mul 2).fun_sub (((((I t).const_mul ((a+b)^2/3)).sub_const ((a+b)*b)).fun_mul ((I t).fun_mul (I t))).fun_add ((I t).const_mul (b^2)))) (by fun_prop) fun t => by
    --> t : ℝ
    --> ⊢ 2 * ((a + b) * 1 * f t + ((a + b) * t - b) * g t) - ((a + b) ^ 2 / 3 * 1 * (t * t) + ((a + b) ^ 2 / 3 * t - (a + b) * b) * (1 * t + t * 1) + b ^ 2 * 1) ≤ g t ^ 2 + 2 * (a + b) * f t
    nlinarith [sq_nonneg (g t-((a+b)*t-b))]
  --> this : 2 * (((a + b) * 1 - b) * f 1) - (((a + b) ^ 2 / 3 * 1 - (a + b) * b) * (1 * 1) + b ^ 2 * 1) - (2 * (((a + b) * 0 - b) * f 0) - (((a + b) ^ 2 / 3 * 0 - (a + b) * b) * (0 * 0) + b ^ 2 * 0)) ≤ ∫ (t : ↑UI), g ↑t ^ 2 + 2 * (a + b) * f ↑t
  nlinarith [sq_nonneg (a+b)]
def Pk (k:Fin 3) (F:Q→ℝ) (x:Q) := ∫ y, F (update x k y)
@[fun_prop] lemma cPk (k) {F} (h:Continuous F) : Continuous (Pk k F) := by
  unfold Pk
  --> ⊢ Continuous fun x => ∫ (y : ↑UI), F (update x k y)
  simpa using continuous_parametric_integral_of_continuous (μ:=volume) (f:=fun x y => F (update x k y)) (by fun_prop) isCompact_univ
lemma iPk (k) (F) (h:Continuous F:=by fun_prop) : HI (Pk k F) (∫ x, F x) := (slice k (hq F) (huc 1)).of (by simp [Pk]) (by simp)
lemma Pu (k F x y) : Pk k F (update x k y)=Pk k F x := by simp [Pk]
def vr (k) (F:Q→ℝ) := ∫ x, (F x-Pk k F x)^2
lemma vre (k) (F) (h:Continuous F:=by fun_prop) : vr k F=(∫ x, F x^2)-∫ x, Pk k F x^2 := by
  have := (iPk k fun x => F x*Pk k F x).eq (hq fun x => Pk k F x^2) fun x => by
    --> x : Q  ⊢ Pk k (fun x => F x * Pk k F x) x = Pk k F x ^ 2
    rw [Pk]; simp only [Pu,integral_mul_const,pow_two]; /-> ⊢ (∫ (a : ↑UI), F (update x k a)) * Pk k F x = Pk k F x * Pk k F x -/ rfl
  --> this : ∫ (x : Q), F x * Pk k F x = ∫ (x : Q), Pk k F x ^ 2
  exact ((((hq fun x => F x^2).add (hq fun x => Pk k F x^2)).sub ((hq fun x => F x*Pk k F x).cm 2)).of (fun x => by ring) (by linarith)).2
lemma vrl (k j) (F) (e:k≠j) (h:Continuous F:=by fun_prop) : vr k (Pk j F) ≤ vr k F := by
  have a : 0 ≤ vr j fun x => F x-Pk k F x := integral_nonneg fun _ => sq_nonneg _
  rw [vre _ _,sub_nonneg] at a
  --> a : ∫ (x : Q), Pk j (fun x => F x - Pk k F x) x ^ 2 ≤ ∫ (x : Q), (F x - Pk k F x) ^ 2
  refine (ic fun x => ?_).trans_le a
  --> x : Q  ⊢ (Pk j F x - Pk k (Pk j F) x) ^ 2 = Pk j (fun x => F x - Pk k F x) x ^ 2
  congr 1; conv_rhs => rw [Pk]
  --> ⊢ Pk j F x - Pk k (Pk j F) x = ∫ (y : ↑UI), F (update x j y) - Pk k F (update x j y)
  rw [((hu _).sub (hu _)).2]; congr 1; unfold Pk
  --> ⊢ ∫ (y : ↑UI) (y_1 : ↑UI), F (update (update x k y) j y_1) = ∫ (x_1 : ↑UI) (y : ↑UI), F (update (update x j x_1) k y)
  rw [integral_integral_swap (Continuous.integrable_of_hasCompactSupport (by fun_prop) (.of_compactSpace _))]; /-> ⊢ ∫ (y : ↑UI) (x_1 : ↑UI), F (update (update x k x_1) j y) = … -/ simp only [update_comm e]
lemma efs (F:Q→ℝ) (h:Continuous F:=by fun_prop) : (∫ x, F x^2)-(∫ x, F x)^2 ≤ ∑ k, vr k F := by
  obtain ⟨c,e⟩ : ∃ c, ∀ x, Pk 0 (Pk 1 (Pk 2 F)) x=c := ⟨∫ a, ∫ b, ∫ c, F ![a,b,c],fun x => ic fun a => ic fun b => ic fun c => by congr 1; ext1 k; /-> x : Q;  a b c : ↑UI;  k : Fin 3  ⊢ update (update (update x 0 a) 1 b) 2 c k = ![a, b, c] k -/ fin_cases k <;> simp⟩
  have a := (iPk 0 _).eq (hqc c) e
  --> a : ∫ (x : Q), Pk 1 (Pk 2 F) x = c
  rw [(iPk 1 _).2,(iPk 2 _).2] at a
  --> a : ∫ (x : Q), F x = c
  have b := vre 0 (Pk 1 (Pk 2 F))
  --> b : vr 0 (Pk 1 (Pk 2 F)) = (∫ (x : Q), Pk 1 (Pk 2 F) x ^ 2) - ∫ (x : Q), Pk 0 (Pk 1 (Pk 2 F)) x ^ 2
  simp only [e,(hqc _).2] at b
  --> b : vr 0 (Pk 1 (Pk 2 F)) = (∫ (x : Q), Pk 1 (Pk 2 F) x ^ 2) - c ^ 2
  rw [a,Fin.sum_univ_three]
  --> ⊢ (∫ (x : Q), F x ^ 2) - c ^ 2 ≤ vr 0 F + vr 1 F + vr 2 F
  linarith [vre 1 (Pk 2 F),vre 2 F,vrl 0 1 (Pk 2 F) (by decide),vrl 0 2 F (by decide),vrl 1 2 F (by decide)]
def cp (l:ℕ→ℝ) (h:ℝ) (t:Q) : Space := WithLp.toLp 2 fun k => l k+h*t k
@[fun_prop] lemma ccp (l h) : Continuous (cp l h) := by unfold cp; /-> ⊢ Continuous fun t => WithLp.toLp 2 fun k => l ↑k + h * ↑(t k) -/ fun_prop
def av (l h) (f:Space→ℝ) := ∫ t, f (cp l h t)
lemma hav (l h) (f:Space→ℝ) (c:Continuous f:=by fun_prop) : HI (fun t => f (cp l h t)) (av l h f) := hq _
def fx (k:Fin 3) (z:ℝ) (x:Space) : Space := x+(z-x k)•ev k
@[fun_prop] lemma cfx (k z) : Continuous (fx k z) := by unfold fx; fun_prop
lemma fxe (k z x j) : fx k z x j=if j=k then z else x j := by by_cases e:j=k <;> simp [fx,ev,e]
lemma cpu (l h t k y) : cp l h (update t k y)=fx k (l k+h*y) (cp l h t) := by ext j; /-> j : Fin 3  ⊢ (cp l h (update t k y)).ofLp j = (fx k (l ↑k + h * ↑y) (cp l h t)).ofLp j -/ by_cases e:j=k <;> simp [fxe,cp,e]
lemma LD.fx {k f g} (d:LD k f g) (x) (l h t:ℝ) : HasDerivAt (fun t => f (fx k (l+h*t) x)) (h*g (fx k (l+h*t) x)) t :=
  ((d.at x _).comp t ((((hasDerivAt_id' t).const_mul h).const_add l).sub_const (x k))).congr_deriv (by unfold W.fx; /-> ⊢ g (x + (l + h * t - x.ofLp k) • ev k) * (h * 1) = h * g (x + (l + h * t - x.ofLp k) • ev k) -/ ring)
lemma poi {f g} (G:Gr f g) (l h) : av l h (fun x => f x^2)-av l h f^2 ≤ h^2/9.79*∑ k, av l h fun x => g k x^2 := by
  have c := G.1.1
  --> c : Continuous f
  refine (efs fun t => f (cp l h t)).trans ?_
  --> ⊢ (∑ k, vr k fun t => f (cp l h t)) ≤ h ^ 2 / 9.79 * ∑ k, av l h fun x => g k x ^ 2
  rw [mul_sum]; refine sum_le_sum fun k _ => ?_
  --> k : Fin 3;  x✝ : k ∈ univ  ⊢ (vr k fun t => f (cp l h t)) ≤ h ^ 2 / 9.79 * av l h fun x => g k x ^ 2
  have d := (G.2.1 k).1
  --> d : Continuous (g k)
  have c2 : Continuous (Pk k fun t => f (cp l h t)) := cPk k (by fun_prop)
  refine (iPk k _ (((c.comp (ccp l h)).sub c2).pow 2)).le ((iPk k fun t => g k (cp l h t)^2).cm _) fun x => ?_
  --> x : Q
  --> ⊢ Pk k ((f ∘ cp l h - Pk k fun t => f (cp l h t)) ^ 2) x ≤ h ^ 2 / 9.79 * Pk k (fun t => g k (cp l h t) ^ 2) x
  have := poi1 ((G.2.2 k).fx (cp l h x) (l k) h) (by unfold fx; /-> ⊢ Continuous fun t => h * g k (cp l h x + (l ↑k + h * t - (cp l h x).ofLp k) • ev k) -/ fun_prop)
  --> this : 9.79 * ∫ (t : ↑UI), (f (fx k (l ↑k + h * ↑t) (cp l h x)) - ∫ (s : ↑UI), f (fx k (l ↑k + h * ↑s) (cp l h x))) ^ 2 ≤ ∫ (t : ↑UI), (h * g k (fx k (l ↑k + h * ↑t) (cp l h x))) ^ 2
  simp only [←cpu,mul_pow,integral_const_mul] at this
  --> this : 9.79 * ∫ (t : ↑UI), (f (cp l h (update x k t)) - ∫ (s : ↑UI), f (cp l h (update x k s))) ^ 2 ≤ h ^ 2 * ∫ (a : ↑UI), g k (cp l h (update x k a)) ^ 2
  simp only [Pk,Pi.pow_apply,Pi.sub_apply,comp,update_idem]; /-> ⊢ ∫ (y : ↑UI), (f (cp l h (update x k y)) - ∫ (y : ↑UI), f (cp l h (update x k y))) ^ 2 ≤ h ^ 2 / 9.79 * ∫ (y : ↑UI), g k (cp l h (update x k y)) ^ 2 -/ linear_combination this/9.79
lemma fac {f g} (G:Gr f g) (l h) (k:Fin 3) : 2*∑ s∈range 2, (av l h (fun x => f (fx k (l k+h*s) x))-av l h f)^2 ≤ h^2*av l h fun x => g k x^2 := by
  have c := G.1.1
  --> c : Continuous f
  have d := (G.2.1 k).1
  --> d : Continuous (g k)
  have z (a b:ℝ) := ((((hav l h fun x => f (fx k (l k+h*1) x)).cm (2*a)).add ((hav l h fun x => f (fx k (l k+h*0) x)).cm (2*b))).sub (hqc ((a^2+b^2)/2))).le (iPk k fun t => h^2*g k (cp l h t)^2+2*(a+b)*f (cp l h t)) fun x => by
    --> a b : ℝ;  x : Q
    --> ⊢ 2 * a * f (fx k (l ↑k + h * 1) (cp l h x)) + 2 * b * f (fx k (l ↑k + h * 0) (cp l h x)) - (a ^ 2 + b ^ 2) / 2 ≤ Pk k (fun t => h ^ 2 * g k (cp l h t) ^ 2 + 2 * (a + b) * f (cp l h t)) x
    simpa only [Pk,cpu,mul_pow] using fac1 ((G.2.2 k).fx (cp l h x) (l k) h) (by unfold fx; fun_prop) a b
  --> z : ∀ (a b : ℝ), ((2 * a * av l h fun x => f (fx k (l ↑k + h * 1) x)) + 2 * b * av l h fun x => f (fx k (l ↑k + h * 0) x)) - (a ^ 2 + b ^ 2) / 2 ≤ ∫ (x : Q), h ^ 2 * g k (cp l h x) ^ 2 + 2 * (a + b) * f (cp l h x)
  have z := z (2*(av l h (fun x => f (fx k (l k+h*1) x))-av l h f)) (2*(av l h (fun x => f (fx k (l k+h*0) x))-av l h f))
  rw [(((hav l h fun x => g k x^2).cm _).add ((hav l h f).cm _)).2] at z
  simp only [sum_range_succ,sum_range_zero,Nat.cast_zero,Nat.cast_one]; /-> ⊢ 2 * (0 + ((av l h fun x => f (fx k (l ↑k + h * 0) x)) - av l h f) ^ 2 + ((av l h fun x => f (fx k (l ↑k + h * 1) x)) - av l h f) ^ 2) ≤ h ^ 2 * av l h fun x => g k x ^ 2 -/ linarith
def in1 (l h x:ℝ) : ℝ := if l ≤ x ∧ x<l+h then 1 else 0
def ind (l:ℕ→ℝ) (h) (x:Space) := ∏ k:Fin 3, in1 (l k) h (x k)
lemma avi (l) {h} (p:0<h) {f} (c:Continuous f) : HI (fun x => ind l h x*f x) (h^3*av l h f) := by
  let A : (Fin 3→ℝ)→Space := fun t => pt l+h•WithLp.toLp 2 t
  have Ae (t k) : A t k=l k+h*t k := by fin_cases k <;> rfl
  let S : Set (Fin 3→ℝ) := Set.univ.pi fun _ => Set.Ico 0 1
  have m : MeasurableSet S := .univ_pi fun _ => measurableSet_Ico
  have e : (fun t => ind l h (A t)*f (A t))=S.indicator fun t => f (A t) := by
    ext t; simp only [ind,in1,Ae,prod_boole,Set.indicator]; /-> t : Fin 3 → ℝ  ⊢ (if ∀ i ∈ univ, l ↑i ≤ l ↑i + h * t i ∧ l ↑i + h * t i < l ↑i + h then 1 else 0) * f (A t) = if t ∈ S then f (A t) else 0 -/ simp [S,p]
  have M : MeasurePreserving (fun (t:Q) k => (t k:ℝ)) volume (volume.restrict S) := by
    rw [volume_pi (α:=fun _:Fin 3 => ℝ),Measure.restrict_pi_pi,restrict_Ico_eq_restrict_Icc]
    --> ⊢ MeasurePreserving (fun t k => ↑(t k)) volume (Measure.pi fun i => volume.restrict (Set.Icc 0 1))
    exact measurePreserving_pi _ _ fun _ => unitInterval.measurePreserving_coe
  have cc : Continuous fun t => f (A t) := by fun_prop
  have v := PiLp.volume_preserving_toLp (Fin 3)
  --> v : MeasurePreserving (WithLp.toLp 2) volume volume
  have w := (MeasurableEquiv.toLp 2 (Fin 3→ℝ)).measurableEmbedding
  --> w : MeasurableEmbedding ⇑(MeasurableEquiv.toLp 2 (Fin 3 → ℝ))
  constructor
  --> ⊢ Integrable (fun x => ind l h x * f x) volume
  · rw [←(measurePreserving_add_left volume (pt l)).integrable_comp_emb (measurableEmbedding_addLeft _),←integrable_comp_smul_iff _ _ p.ne',←v.integrable_comp_emb w]
    --> ⊢ Integrable ((fun x => ((fun x => ind l h x * f x) ∘ fun x => pt l + x) (h • x)) ∘ WithLp.toLp 2) volume
    change Integrable fun t => ind l h (A t)*f (A t)
    rw [e,integrable_indicator_iff m]
    --> ⊢ IntegrableOn (fun t => f (A t)) S volume
    exact (M.integrable_comp cc.aestronglyMeasurable).1 (hq _).1
  --> ⊢ ∫ (x : Space), (fun x => ind l h x * f x) x = h ^ 3 * av l h f
  · have := congrArg (integral volume) e
    --> this : ∫ (t : Fin 3 → ℝ), ind l h (A t) * f (A t) = integral volume (S.indicator fun t => f (A t))
    rw [integral_indicator m,←M.map_eq,integral_map M.aemeasurable cc.aestronglyMeasurable,v.integral_comp w (fun x => ind l h (pt l+h•x)*f (pt l+h•x)),Measure.integral_comp_smul_of_nonneg (hR:=p.le) volume (fun x => ind l h (pt l+x)*f (pt l+x)),integral_add_left_eq_self (fun x => ind l h x*f x)] at this
    --> this : (h ^ Module.finrank ℝ Space)⁻¹ • ∫ (x : Space), ind l h x * f x ∂volume = ∫ (x : Q), f (A fun k => ↑(x k))
    have z (t:Q) : A (fun k => t k)=cp l h t := by ext k; /-> k : Fin 3  ⊢ (A fun k => ↑(t k)).ofLp k = (cp l h t).ofLp k -/ exact Ae ..
    simp only [z] at this
    --> this : (h ^ Module.finrank ℝ Space)⁻¹ • ∫ (x : Space), ind l h x * f x ∂volume = ∫ (x : Q), f (cp l h x)
    rw [av,←this]; simp; /-> ⊢ ∫ (x : Space), ind l h x * f x = h ^ 3 * ((h ^ 3)⁻¹ * ∫ (x : Space), ind l h x * f x ∂volume) -/ field_simp
lemma avs (l) {h} (p:0<h) {f} (c:Continuous f) (n:ℕ) (q:0<n) : av l h f=(∑ i∈range n, ∑ j∈range n, ∑ k∈range n, av (fun a => l a+h/n*sel a i j k) (h/n) f)/n^3 := by
  have a (l x h:ℝ) (p:0<h) (n:ℕ) : ∑ i∈range n, in1 (l+h*i) h x=in1 l (h*n) x := by
    induction n with
    --> q : 0 < n  ⊢ ∑ i ∈ range 0, in1 (l + h * ↑i) h x = in1 l (h * ↑0) x
    | zero => simp [in1]
    | succ n e =>
      --> e : ∑ i ∈ range n, in1 (l + h * ↑i) h x = in1 l (h * ↑n) x
      --> ⊢ ∑ i ∈ range (n + 1), in1 (l + h * ↑i) h x = in1 l (h * ↑(n + 1)) x
      have : 0 ≤ h*n := by positivity
      rw [sum_range_succ,e]; push_cast; unfold in1; /-> ⊢ ((if l ≤ x ∧ x < l + h * ↑n then 1 else 0) + if l + h * ↑n ≤ x ∧ x < l + h * ↑n + h then 1 else 0) = if l ≤ x ∧ x < l + h * (↑n + 1) then 1 else 0 -/ grind
  have r : 0<h/n := by positivity
  have := (avi l p c).eq (HI.sum (range n) fun i => HI.sum (range n) fun j => HI.sum (range n) fun k => avi (fun a => l a+h/n*sel a i j k) r c) fun x => by
    --> x : Space
    --> ⊢ ind l h x * f x = ∑ i ∈ range n, ∑ i_1 ∈ range n, ∑ i_2 ∈ range n, ind (fun a => l a + h / ↑n * ↑(sel a i i_1 i_2)) (h / ↑n) x * f x
    simp [ind,Fin.prod_univ_three,sel,←sum_mul,←mul_sum,a _ _ _ r,q.ne']
  --> this : h ^ 3 * av l h f = ∑ i ∈ range n, ∑ i_1 ∈ range n, ∑ i_2 ∈ range n, (h / ↑n) ^ 3 * av (fun a => l a + h / ↑n * ↑(sel a i i_1 i_2)) (h / ↑n) f
  simp only [←mul_sum] at this
  --> this : h ^ 3 * av l h f = (h / ↑n) ^ 3 * ∑ i ∈ range n, ∑ i_1 ∈ range n, ∑ i_2 ∈ range n, …
  field_simp at this ⊢; /-> this : av l h f * ↑n ^ 3 = ∑ x ∈ range n, ∑ x_1 ∈ range n, ∑ x_2 ∈ range n, av (fun a => (↑n * l a + h * ↑(sel a x x_1 x_2)) / ↑n) (h / ↑n) f  ⊢ av l h f * ↑n ^ 3 = ∑ x ∈ range n, ∑ x_1 ∈ range n, ∑ x_2 ∈ range n, av (fun a => (↑n * l a + h * ↑(sel a x x_1 x_2)) / ↑n) (h / ↑n) f -/ exact this
lemma avc {l m:ℕ→ℝ} (e:∀ k<3, l k=m k) (h f) : av l h f=av m h f := by unfold av cp; /-> ⊢ ∫ (t : Q), f (WithLp.toLp 2 fun k => l ↑k + h * ↑(t k)) = ∫ (t : Q), f (WithLp.toLp 2 fun k => m ↑k + h * ↑(t k)) -/ simp only [e _ (Fin.is_lt _)]
lemma avf {l m:ℕ→ℝ} {k:Fin 3} (e:∀ j<3, j=k.1 ∨ l j=m j) (h z) (f:Space→ℝ) : av l h (fun x => f (fx k z x))=av m h fun x => f (fx k z x) := ic fun t => by
  --> ⊢ (fun x => f (fx k z x)) (cp l h t) = (fun x => f (fx k z x)) (cp m h t)
  dsimp only; congr 1; ext j; have := e j j.2; simp only [fxe,cp]; /-> j : Fin 3;  this : ↑j = ↑k ∨ l ↑j = m ↑j  ⊢ (if j = k then z else l ↑j + h * ↑(t j)) = if j = k then z else m ↑j + h * ↑(t j) -/ grind
def bxg (l:ℕ→ℝ) (h p:ℝ) (c:ℕ→ℝ) := (erf (√p*(l 0+h-c 0))-erf (√p*(l 0-c 0)))*(erf (√p*(l 1+h-c 1))-erf (√p*(l 1-c 1)))*(erf (√p*(l 2+h-c 2))-erf (√p*(l 2-c 2)))
lemma avg (l h) {p} (q:0<p) (c) : h^3*av l h (gs p c)=gv p/8*bxg l h p c := by
  have o (l c:ℝ) : h*∫ t:UI, g1 p c (l+h*t)=√(π/p)/2*(erf (√p*(l+h-c))-erf (√p*(l-c))) := by
    rw [iu fun t => g1 p c (l+h*t),←intervalIntegral.integral_const_mul,intervalIntegral.integral_eq_sub_of_hasDerivAt (f:=fun t => kf p (l+h*t-c))]
    --> ⊢ kf p (l + h * 1 - c) - kf p (l + h * 0 - c) = √(π / p) / 2 * (erf (√p * (l + h - c)) - erf (√p * (l - c)))
    · simp only [erfe,kfs,Real.sq_sqrt q.le,Real.sqrt_div' _ q.le,one_mul,mul_one,mul_zero,add_zero]; /-> ⊢ kf p (l + h - c) - kf p (l - c) = √π / √p / 2 * (2 / √π * (√p * kf p (l + h - c)) - 2 / √π * (√p * kf p (l - c))) -/ field_simp
    --> ⊢ ∀ x ∈ Set.uIcc 0 1, HasDerivAt (fun t => kf p (l + h * t - c)) (h * g1 p c (l + h * x)) x
    · exact fun t _ => ((kfd _ _).comp t ((((hasDerivAt_id' t).const_mul h).const_add l).sub_const c)).congr_deriv (by rw [g1,s2]; /-> t : ℝ;  x✝ : t ∈ Set.uIcc 0 1  ⊢ rexp (-p * (l + h * t - c) ^ 2) * (h * 1) = h * rexp (-p * (l + h * t - c) ^ 2) -/ ring)
    --> ⊢ IntervalIntegrable (fun x => h * g1 p c (l + h * x)) volume 0 1
    · exact Continuous.intervalIntegrable (by unfold g1 sq2; fun_prop) _ _
  have := integral_fintype_prod_volume_eq_prod fun (k:Fin 3) (t:UI) => h*g1 p (c k) (l k+h*t)
  --> this : ∫ (x : Fin 3 → ↑UI), ∏ i, h * g1 p (c ↑i) (l ↑i + h * ↑(x i)) = ∏ i, ∫ (x : ↑UI), h * g1 p (c ↑i) (l ↑i + h * ↑x)
  simp only [integral_const_mul,o,Fin.prod_univ_three] at this
  --> this : ∫ (x : Fin 3 → ↑UI), h * g1 p (c ↑0) (l ↑0 + h * ↑(x 0)) * (h * g1 p (c ↑1) (l ↑1 + h * ↑(x 1))) * (h * g1 p (c ↑2) (l ↑2 + h * ↑(x 2))) = √(π / p) / 2 * (erf (√p * (l ↑0 + h - c ↑0)) - erf (√p * (l ↑0 - c ↑0))) * (√(π / p) / 2 * (erf (√p * (l ↑1 + h - c ↑1)) - erf (√p * (l ↑1 - c ↑1)))) * (√(π / p) / 2 * (erf (√p * (l ↑2 + h - c ↑2)) - erf (√p * (l ↑2 - c ↑2))))
  rw [av,←integral_const_mul,gve q]
  --> ⊢ ∫ (a : Q), h ^ 3 * gs p c (cp l h a) = √(π / p) ^ 3 / 8 * bxg l h p c
  refine (ic fun t => ?_).trans (this.trans ?_)
  --> t : Q
  --> ⊢ h ^ 3 * gs p c (cp l h t) = h * g1 p (c ↑0) (l ↑0 + h * ↑(t 0)) * (h * g1 p (c ↑1) (l ↑1 + h * ↑(t 1))) * (h * g1 p (c ↑2) (l ↑2 + h * ↑(t 2)))
  · simp [gse,cp]; /-> ⊢ h ^ 3 * (g1 p (c 0) (l 0 + h * ↑(t 0)) * g1 p (c 1) (l 1 + h * ↑(t 1)) * g1 p (c 2) (l 2 + h * ↑(t 2))) = h * g1 p (c 0) (l 0 + h * ↑(t 0)) * (h * g1 p (c 1) (l 1 + h * ↑(t 1))) * (h * g1 p (c 2) (l 2 + h * ↑(t 2))) -/ ring
  --> ⊢ √(π / p) / 2 * (erf (√p * (l ↑0 + h - c ↑0)) - erf (√p * (l ↑0 - c ↑0))) * (√(π / p) / 2 * (erf (√p * (l ↑1 + h - c ↑1)) - erf (√p * (l ↑1 - c ↑1)))) * (√(π / p) / 2 * (erf (√p * (l ↑2 + h - c ↑2)) - erf (√p * (l ↑2 - c ↑2)))) = √(π / p) ^ 3 / 8 * bxg l h p c
  · simp only [bxg,Fin.val_zero,Fin.val_one,Fin.val_two]; /-> ⊢ √(π / p) / 2 * (erf (√p * (l 0 + h - c 0)) - erf (√p * (l 0 - c 0))) * (√(π / p) / 2 * (erf (√p * (l 1 + h - c 1)) - erf (√p * (l 1 - c 1)))) * (√(π / p) / 2 * (erf (√p * (l 2 + h - c 2)) - erf (√p * (l 2 - c 2)))) = √(π / p) ^ 3 / 8 * ((erf (√p * (l 0 + h - c 0)) - erf (√p * (l 0 - c 0))) * (erf (√p * (l 1 + h - c 1)) - erf (√p * (l 1 - c 1))) * (erf (√p * (l 2 + h - c 2)) - erf (√p * (l 2 - c 2)))) -/ ring
lemma cpm (l) {h} (p:0<h) (t) (k:Fin 3) : cp l h t k∈Set.Icc (l k) (l k+h) := by
  have a := (t k).2.1
  --> a : 0 ≤ ↑(t k)
  have b := (t k).2.2
  --> b : ↑(t k) ≤ 1
  constructor <;> simp only [cp] <;> nlinarith
section
variable {s z a b x:ℝ} (p:0<s) (h:x∈Set.Icc a b)
include p h
lemma dle : sq2 (x-z) ≤ sq2 (dmax a b z) := by
  rw [s2,s2,dmax]; /-> ⊢ (x - z) ^ 2 ≤ max (z - a) (b - z) ^ 2 -/ apply sq_le_sq' <;> linarith [h.1,h.2,le_max_left (z-a) (b-z),le_max_right (z-a) (b-z)]
lemma gle : g1 s z x ≤ gmax s z a b := by
  have : sq2 (dmin a b z) ≤ sq2 (x-z) := by
    rw [s2,s2,←sq_abs (x-z),dmin]; obtain ⟨_,_⟩ := h; /-> left✝ : a ≤ x;  right✝ : x ≤ b  ⊢ max 0 (max (a - z) (z - b)) ^ 2 ≤ |x - z| ^ 2 -/ apply sq_le_sq' <;> grind
  exact exp_le_exp.2 (by nlinarith)
lemma leg : gmin s z a b ≤ g1 s z x := exp_le_exp.2 (by nlinarith [dle (z:=z) p h])
end
lemma g10 (s z x) : 0 ≤ g1 s z x := (exp_pos _).le
lemma bracket (r:ℕ→ℝ) {x} (n) (p:0<n) (a:r 0 ≤ x) (b:x ≤ r n) : ∃ i<n, r i ≤ x ∧ x ≤ r (i+1) := by
  induction n,p using Nat.le_induction with
  | base => exact ⟨0,by simp,a,b⟩
  | succ n _ e =>
    rcases le_total x (r n) with h|h
    · obtain ⟨i,a,b⟩ := e h; exact ⟨i,by omega,b⟩
    · exact ⟨n,by omega,h,b⟩
lemma interp {f f' f'':ℝ→ℝ} (d:∀ x, HasDerivAt f (f' x) x) (e:∀ x, HasDerivAt f' (f'' x) x) {a h M T x:ℝ} {n:ℕ} (p:0<h) (q:0<n) (m:∀ x∈Set.Icc a (a+h), |f'' x| ≤ M) (t:∀ i<n+1, |f (a+h/n*i)| ≤ T) (o:x∈Set.Icc a (a+h)) : |f x| ≤ T+M*(h/n)^2/8 := by
  obtain ⟨i,l,u⟩ := bracket (fun i => a+h/n*i) (x:=x) n q (by simpa using o.1) (by simpa [q.ne'] using o.2)
  --> i : ℕ;  l : i < n;  u : a + h / ↑n * ↑i ≤ x ∧ x ≤ a + h / ↑n * ↑(i + 1)
  have mem (i) (l:i ≤ n) : a+h/n*i∈Set.Icc a (a+h) := ⟨by simp; positivity,by grw [l]; /-> l✝ : i✝ < n;  u : a + h / ↑n * ↑i✝ ≤ x ∧ x ≤ a + h / ↑n * ↑(i✝ + 1);  l : i ≤ n  ⊢ a + h / ↑n * ↑n ≤ a + h -/ simp [q.ne']⟩
  have M0 := (abs_nonneg _).trans (m x o)
  --> M0 : 0 ≤ M
  have z (s:ℝ) (k:∀ y, |s*y|=|y|) : s*f x ≤ T+M*(h/n)^2/8 := by
    have I := fun x => (hasDerivAt_id' x).sub_const (a+h/n*(i+1/2))
    --> I : ∀ (x : ℝ), HasDerivAt (fun x => x - (a + h / ↑n * (↑i + 1 / 2))) 1 x
    have D (x) : HasDerivAt (fun x => s*f x+M/2*(x-(a+h/n*(i+1/2)))^2) (s*f' x+M*(x-(a+h/n*(i+1/2)))) x := (((d x).const_mul s).fun_add (((I x).fun_pow 2).const_mul _)).congr_deriv (by push_cast; /-> o : x✝ ∈ Set.Icc a (a + h);  u : a + h / ↑n * ↑i ≤ x✝ ∧ x✝ ≤ a + h / ↑n * ↑(i + 1)  ⊢ s * f' x + M / 2 * (2 * (x - (a + h / ↑n * (↑i + 1 / 2))) ^ 1 * 1) = s * f' x + M * (x - (a + h / ↑n * (↑i + 1 / 2))) -/ ring)
    have C := convexOn_of_hasDerivWithinAt2_nonneg (convex_Icc a (a+h)) (fun x _ => (D x).continuousAt.continuousWithinAt) (fun x _ => (D x).hasDerivWithinAt) (fun x _ => (((e x).const_mul s).fun_add ((I x).const_mul M)).hasDerivWithinAt) fun x o => by linarith [m x (interior_subset o),k (f'' x),neg_abs_le (s*f'' x)]
    --> C : ConvexOn ℝ (Set.Icc a (a + h)) fun x => s * f x + M / 2 * (x - (a + h / ↑n * (↑i + 1 / 2))) ^ 2
    have C := C.le_max_of_mem_Icc (mem i l.le) (mem (i+1) l) u
    --> C : … ≤ max (s * f (a + h / ↑n * ↑i) + M / 2 * (a + h / ↑n * ↑i - (a + h / ↑n * (↑i + 1 / 2))) ^ 2) (s * f (a + h / ↑n * ↑(i + 1)) + M / 2 * (a + h / ↑n * ↑(i + 1) - (a + h / ↑n * (↑i + 1 / 2))) ^ 2)
    have w (i) (l) := (le_abs_self _).trans ((k _).trans_le (t i l))
    --> w : ∀ i < n + 1, s * f (a + h / ↑n * ↑i) ≤ T
    have w1 := w i (by omega)
    --> w1 : s * f (a + h / ↑n * ↑i) ≤ T
    have w2 := w (i+1) (by omega)
    --> w2 : s * f (a + h / ↑n * ↑(i + 1)) ≤ T
    push_cast at C w2
    --> C : … ≤ max … (s * f (a + h / ↑n * (↑i + 1)) + M / 2 * (a + h / ↑n * (↑i + 1) - (a + h / ↑n * (↑i + 1 / 2))) ^ 2)
    --> w2 : s * f (a + h / ↑n * (↑i + 1)) ≤ T
    rcases le_max_iff.1 C with C|C <;> linarith [mul_nonneg M0 (sq_nonneg (x-(a+h/n*(i+1/2))))]
  exact abs_le.2 ⟨by linarith [z (-1) (by simp)],by linarith [z 1 (by simp)]⟩
def g2 (s z a b:ℝ) := gmax s z a b*(2*s*max 1 (2*s*sq2 (dmax a b z)-1))
lemma interg {ι:Type} (K:Finset ι) (c s z C:ι→ℝ) (S:∀ j, 0<s j) {a h T x:ℝ} {n:ℕ} (p:0<h) (q:0<n) (m:∀ j, |c j| ≤ C j) (t:∀ i<n+1, |∑ j∈K, c j*g1 (s j) (z j) (a+h/n*i)| ≤ T) (o:x∈Set.Icc a (a+h)) :
    |∑ j∈K, c j*g1 (s j) (z j) x| ≤ T+(∑ j∈K, C j*g2 (s j) (z j) a (a+h))*(h/n)^2/8 := by
  have I := fun z x:ℝ => (hasDerivAt_id' x).sub_const z
  --> I : ∀ (z x : ℝ), HasDerivAt (fun x => x - z) 1 x
  have d (s z x) : HasDerivAt (g1 s z) (-2*s*(x-z)*g1 s z x) x := (((I z x).fun_mul (I z x)).const_mul (-s)).exp.congr_deriv (by unfold g1 sq2; /-> S : ∀ (j : ι), 0 < s✝ j;  t : ∀ i < n + 1, |∑ j ∈ K, c j * g1 (s✝ j) (z✝ j) (a + h / ↑n * ↑i)| ≤ T;  o : x✝ ∈ Set.Icc a (a + h);  s z : ℝ  ⊢ rexp (-s * ((x - z) * (x - z))) * (-s * (1 * (x - z) + (x - z) * 1)) = -2 * s * (x - z) * rexp (-s * ((x - z) * (x - z))) -/ ring)
  refine interp (f:=fun x => ∑ j∈K, c j*g1 (s j) (z j) x) (fun x => HasDerivAt.fun_sum fun j _ => (d _ _ x).const_mul _) (fun x => HasDerivAt.fun_sum fun j _ => (((I _ x).const_mul _).fun_mul (d _ _ x)).const_mul _) p q (fun x o => (abs_sum_le_sum_abs _ _).trans (sum_le_sum fun j _ => ?_)) t o
  --> o✝ : x✝¹ ∈ Set.Icc a (a + h);  j : ι;  x✝ : j ∈ K
  --> ⊢ |c j * (-2 * s j * 1 * g1 (s j) (z j) x + -2 * s j * (x - z j) * (-2 * s j * (x - z j) * g1 (s j) (z j) x))| ≤ C j * g2 (s j) (z j) a (a + h)
  have S := S j
  --> S : 0 < s j
  rw [abs_mul]; refine mul_le_mul (m j) ?_ (abs_nonneg _) ((abs_nonneg _).trans (m j))
  --> ⊢ |-2 * s j * 1 * g1 (s j) (z j) x + …| ≤ g2 (s j) (z j) a (a + h)
  trans |g1 (s j) (z j) x*(2*s j*(2*s j*sq2 (x-z j)-1))|
  --> ⊢ … ≤ |g1 (s j) (z j) x * (2 * s j * (2 * s j * sq2 (x - z j) - 1))|
  · apply le_of_eq; congr 1; unfold sq2; /-> ⊢ … = g1 (s j) (z j) x * (2 * s j * (2 * s j * ((x - z j) * (x - z j)) - 1)) -/ ring
  --> ⊢ |g1 (s j) (z j) x * (2 * s j * (2 * s j * sq2 (x - z j) - 1))| ≤ g2 (s j) (z j) a (a + h)
  rw [abs_mul,abs_mul,abs_of_nonneg (g10 ..),abs_of_pos (by positivity : 0<2*s j)]
  --> ⊢ g1 (s j) (z j) x * (2 * s j * |2 * s j * sq2 (x - z j) - 1|) ≤ g2 (s j) (z j) a (a + h)
  refine mul_le_mul (gle S o) ?_ (by positivity) (exp_pos _).le
  --> ⊢ 2 * s j * |2 * s j * sq2 (x - z j) - 1| ≤ 2 * s j * max 1 (2 * s j * sq2 (dmax a (a + h) (z j)) - 1)
  gcongr
  --> ⊢ |2 * s j * sq2 (x - z j) - 1| ≤ max 1 (2 * s j * sq2 (dmax a (a + h) (z j)) - 1)
  have : 0 ≤ 2*s j*sq2 (x-z j) := by rw [s2]; /-> ⊢ 0 ≤ 2 * s j * (x - z j) ^ 2 -/ positivity
  exact abs_le'.2 ⟨le_max_of_le_right (by grw [dle S o]),le_max_of_le_left (by linarith)⟩
end W
end
end
section
open MeasureTheory Finset Function Numerics
open Real (exp exp_pos exp_add exp_le_exp)
open scoped Real
set_option maxHeartbeats 1000000
noncomputable section
namespace W
def eX (i:Fin 30) (k:Fin 3) : X := Pi.single i (ev k)
lemma kine (f:X→ℝ) (x) : kinetic (molecule 30 15 nuclei).mass f x=∑ i, ∑ k, fderiv ℝ f x (eX i k)^2/2 := by simp only [kinetic,molecule,mul_one]; /-> ⊢ ∑ x_1, ∑ x_2, (fderiv ℝ f x) (Pi.single x_1 (EuclideanSpace.single x_2 1)) ^ 2 / 2 = … -/ rfl
def Vn (x:Space) := ∑ A∈range 8, Zn A*(1/√(r2 (Rn A) x))
def Ve (x:X) := (∑ i, ∑ j, 1/‖x i-x j‖)/2
lemma nuce : nuclei=(List.range 8).map fun A => (Zn A,pt (Rn A)) := by simp [nuclei,List.range_succ,Zn,Rn,pt]
lemma pote (x) : (molecule 30 15 nuclei).potential x=Ve x-∑ i, Vn (x i)+Enn := by
  have a : nuclearRepulsion nuclei=Enn := by
    have e (c d) : ‖pt c-pt d‖=√(dd c d) := nsub _ _
    simp only [nuce,List.range_succ,List.range_zero,List.nil_append,List.cons_append,List.map,nuclearRepulsion,List.sum_cons,List.sum_nil,e,Enn,sum_range_succ,sum_range_zero,dd]; ac_rfl
  have b (y) : (nuclei.map fun n => n.1/‖y-n.2‖).sum=Vn y := by
    simp only [nuce,List.map_map,comp_def,npt,Vn,mul_one_div]; /-> ⊢ (List.map (fun x => Zn x / √(r2 (Rn x) y)) (List.range 8)).sum = ∑ x ∈ range 8, Zn x / √(r2 (Rn x) y) -/ rfl
  have c (i j:Fin 30) : 1/‖x i-x j‖=(if j < i then 1/‖x i-x j‖ else 0)+(if i<j then 1/‖x j-x i‖ else 0) := by
    rcases lt_trichotomy i j with h|h|h
    --> h : i < j
    · simp [h,h.not_gt,norm_sub_rev]
    --> h : i = j
    · simp [h]
    --> h : j < i
    · simp [h,h.not_gt]
  simp only [molecule,coulomb,a,b,sum_sub_distrib,Ve]; congr 2
  --> ⊢ ∑ x_1, ∑ j < x_1, 1 / ‖x x_1 - x j‖ = (∑ i, ∑ j, 1 / ‖x i - x j‖) / 2
  rw [sc (s:=univ) fun i => sc (s:=univ) (c i)]; simp only [sum_add_distrib]
  --> ⊢ ∑ x_1, ∑ j < x_1, 1 / ‖x x_1 - x j‖ = ((∑ x_1, ∑ x_2, if x_2 < x_1 then 1 / ‖x x_1 - x x_2‖ else 0) + ∑ x_1, ∑ x_2, if x_1 < x_2 then 1 / ‖x x_2 - x x_1‖ else 0) / 2
  rw [sum_comm (f:=fun i j => if i<j then _ else _),add_self_div_two]; /-> ⊢ ∑ x_1, ∑ j < x_1, 1 / ‖x x_1 - x j‖ = ∑ x_1, ∑ x_2, if x_2 < x_1 then 1 / ‖x x_1 - x x_2‖ else 0 -/ simp only [←sum_filter,filter_gt_eq_Iio]
lemma Dec.ee {f:X→ℝ} (h:Dec f) (i j) : Integrable fun x => f x/‖x i-x j‖ := by
  by_cases e:j=i
  --> e : j = i
  · simp [e]
  --> e : ¬j = i
  exact h.couX i (fun x => x j) (by fun_prop) (by simp [e])
lemma Dec.ve {f:X→ℝ} (h:Dec f) : Integrable fun x => Ve x*f x :=
  (((HI.sum univ fun i => HI.sum univ fun j => hi (h.ee i j)).cm (1/2)).of (fun x => by simp only [Ve,sum_div,sum_mul,mul_sum]; sring) rfl).1
lemma Dec.vn {f:X→ℝ} (h:Dec f) (i) : Integrable fun x => Vn (x i)*f x :=
  ((HI.sum (range 8) fun A => (hi (h.couX i (fun _ => pt (Rn A)) continuous_const (by simp))).cm (Zn A)).of (fun x => by simp only [Vn,sum_mul,npt]; sring) rfl).1
lemma ene {f:X→ℝ} (h:Dec f) (d:∀ i k, Dec fun x => fderiv ℝ f x (eX i k)) : HI (fun x => kinetic (molecule 30 15 nuclei).mass f x+(molecule 30 15 nuclei).potential x*f x^2)
    (∑ i, ((∑ k, ∫ x, fderiv ℝ f x (eX i k)^2)/2-∫ x, Vn (x i)*f x^2)+(∫ x, Ve x*f x^2)+Enn*∫ x, f x^2) := by
  refine (((HI.sum univ fun i => ((HI.sum univ fun k => hx _ (d i k).sq).cm (1/2)).sub (hi (h.sq.vn i))).add (hi h.sq.ve)).add ((hx _ h.sq).cm Enn)).of (fun x => ?_) (by simp only [one_div_mul_eq_div])
  --> x : X
  --> ⊢ … = ∑ i, (1 / 2 * ∑ i_1, (fderiv ℝ f x) (eX i i_1) ^ 2 - Vn (x i) * f x ^ 2) + Ve x * f x ^ 2 + Enn * f x ^ 2
  simp only [kine,pote,sum_sub_distrib,←sum_mul,←mul_sum,←sum_div]; /-> ⊢ (∑ i, …) / 2 + (Ve x - ∑ i, Vn (x i) + Enn) * f x ^ 2 = 1 / 2 * ∑ i, ∑ i_1, (fderiv ℝ f x) (eX i i_1) ^ 2 - (∑ i, Vn (x i)) * f x ^ 2 + Ve x * f x ^ 2 + Enn * f x ^ 2 -/ ring
lemma lined {f:X→ℝ} (h:Differentiable ℝ f) (x v) : HasDerivAt (fun t:ℝ => f (x+t•v)) (fderiv ℝ f x v) 0 := (h x).hasFDerivAt.hasLineDerivAt v
lemma dcs {f:X→ℝ} (s:ContDiff ℝ (⊤:ℕ∞) f) (c:HasCompactSupport f) (v) : Dec fun x => fderiv ℝ f x v :=
  .cs ((s.continuous_fderiv (by simp)).clm_apply continuous_const) (c.fderiv_apply ℝ v)
lemma cutoff {f:X→ℝ} (h:Dec f) (d:∀ i k, Dec fun x => fderiv ℝ f x (eX i k)) (s:ContDiff ℝ (⊤:ℕ∞) f) (P:Pauli 15 f) (N:0<∫ x, f x^2) {b} (E:(molecule 30 15 nuclei).energy f<b*∫ x, f x^2) :
    ∃ g, (molecule 30 15 nuclei).IsState g ∧ (molecule 30 15 nuclei).energy g<b := by
  obtain ⟨c,c1,c2,c3,c4⟩ : ∃ c:X→ℝ, ContDiff ℝ (⊤:ℕ∞) c ∧ HasCompactSupport c ∧ c 0=1 ∧ ∀ x (σ:Equiv.Perm (Fin 30)), c (x∘σ)=c x := by
    let B : ContDiffBump (0:Space) := ⟨1,2,one_pos,one_lt_two⟩
    refine ⟨fun x => ∏ i, B (x i),contDiff_prod fun i _ => B.contDiff.comp (by fun_prop),.intro (isCompact_univ_pi fun _ => B.hasCompactSupport) fun x o => ?_,prod_eq_one fun _ _ => B.one_of_mem_closedBall (by simp [B]),fun x σ => Equiv.prod_comp σ fun i => B (x i)⟩
    --> x : X;  o : x ∉ Set.univ.pi fun x => tsupport ↑B  ⊢ ∏ i, ↑B (x i) = 0
    obtain ⟨i,o⟩ := not_forall.1 (mt Set.mem_univ_pi.2 o)
    --> i : Fin 30;  o : x i ∉ tsupport ↑B
    exact prod_eq_zero (mem_univ i) (image_eq_zero_of_notMem_tsupport o)
  have dc := Dec.cs c1.continuous c2
  --> dc : Dec c
  have C {g F:X→ℝ} (a:Dec g) (b:Integrable F) : ∃ e:ℝ→ℝ, Continuous e ∧ e 0=g 0*(∫ x, F x) ∧ ∀ t, HI (fun x => g (t•x)*F x) (e t) := by
    obtain ⟨D,k⟩ := a.bd
    --> D : ℝ;  k : ∀ (x : X), |g x| ≤ D
    have I (t:ℝ) : Integrable fun x => g (t•x)*F x := b.bdd_mul (a.1.comp (by fun_prop)).aestronglyMeasurable (.of_forall fun _ => k _)
    refine ⟨fun t => ∫ x, g (t•x)*F x,continuous_of_dominated (fun t => (I t).1) (fun t => .of_forall fun x => ?_) (b.norm.const_mul D) (.of_forall fun x => (a.1.comp (by fun_prop)).mul continuous_const),by simp [integral_const_mul],fun t => hi (I t)⟩
    --> t : ℝ;  x : X  ⊢ ‖g (t • x) * F x‖ ≤ D * ‖F x‖
    rw [norm_mul]; gcongr; /-> ⊢ ‖g (t • x)‖ ≤ D -/ exact k _
  obtain ⟨n,n1,n2,n3⟩ := C dc.sq h.sq.ig
  --> n : ℝ → ℝ;  n1 : Continuous n;  n2 : n 0 = c 0 ^ 2 * ∫ (x : X), f x ^ 2
  --> n3 : ∀ (t : ℝ), HI (fun x => c (t • x) ^ 2 * f x ^ 2) (n t)
  obtain ⟨e,e1,e2,e3⟩ := C dc.sq (ene h d).1
  --> e : ℝ → ℝ;  e1 : Continuous e
  --> e2 : e 0 = c 0 ^ 2 * ∫ (x : X), kinetic (molecule 30 15 nuclei).mass f x + (molecule 30 15 nuclei).potential x * f x ^ 2
  --> e3 : ∀ (t : ℝ), HI (fun x => c (t • x) ^ 2 * (kinetic (molecule 30 15 nuclei).mass f x + (molecule 30 15 nuclei).potential x * f x ^ 2)) (e t)
  choose p p1 _ p3 using fun i k => C (dc.mul (dcs c1 c2 (eX i k))) (h.mul (d i k)).ig
  --> p : Fin 30 → Fin 3 → ℝ → ℝ;  p1 : ∀ (i : Fin 30) (k : Fin 3), Continuous (p i k)
  --> h✝ : ∀ (i : Fin 30) (k : Fin 3), p i k 0 = c 0 * (fderiv ℝ c 0) (eX i k) * ∫ (x : X), f x * (fderiv ℝ f x) (eX i k)
  --> p3 : ∀ (i : Fin 30) (k : Fin 3) (t : ℝ), HI (fun x => c (t • x) * (fderiv ℝ c (t • x)) (eX i k) * (f x * (fderiv ℝ f x) (eX i k))) (p i k t)
  choose q q1 _ q3 using fun i k => C (dcs c1 c2 (eX i k)).sq h.sq.ig
  --> q : Fin 30 → Fin 3 → ℝ → ℝ;  q1 : ∀ (i : Fin 30) (k : Fin 3), Continuous (q i k)
  --> h✝ : ∀ (i : Fin 30) (k : Fin 3), q i k 0 = (fderiv ℝ c 0) (eX i k) ^ 2 * ∫ (x : X), f x ^ 2
  --> q3 : ∀ (i : Fin 30) (k : Fin 3) (t : ℝ), HI (fun x => (fderiv ℝ c (t • x)) (eX i k) ^ 2 * f x ^ 2) (q i k t)
  rw [c3,one_pow,one_mul] at n2 e2
  --> n2 : n 0 = ∫ (x : X), f x ^ 2
  --> e2 : e 0 = ∫ (x : X), kinetic (molecule 30 15 nuclei).mass f x + (molecule 30 15 nuclei).potential x * f x ^ 2
  have o : ∀ᶠ t in nhds 0, 0<n t ∧ e t+∑ i, ∑ k, (t*p i k t+t^2/2*q i k t)<b*n t :=
    (continuousAt_const.eventually_lt n1.continuousAt (n2 ▸ N)).and (ContinuousAt.eventually_lt (Continuous.continuousAt (by fun_prop)) (by fun_prop) (by simpa [e2,n2,Particles.energy] using E))
  obtain ⟨t,t0,t1,t2⟩ := o.exists_gt
  --> t : ℝ;  t0 : 0 < t;  t1 : 0 < n t;  t2 : e t + ∑ i, ∑ k, (t * p i k t + t ^ 2 / 2 * q i k t) < b * n t
  obtain ⟨r,hr⟩ : ∃ r:ℝ, r^2=(n t)⁻¹ := ⟨_,Real.sq_sqrt (by positivity)⟩
  have S : ContDiff ℝ (⊤:ℕ∞) fun x => r*(c (t•x)*f x) := by fun_prop
  have D (x v) : fderiv ℝ (fun x => r*(c (t•x)*f x)) x v=r*(t*fderiv ℝ c (t•x) v*f x+c (t•x)*fderiv ℝ f x v) := by
    refine (lined (S.differentiable (by simp)) x v).unique ?_
    --> ⊢ HasDerivAt (fun t_1 => r * (c (t • (x + t_1 • v)) * f (x + t_1 • v))) (r * …) 0
    simpa [smul_comm t] using ((lined (c1.differentiable (by simp)) (t•x) (t•v)).fun_mul (lined (s.differentiable (by simp)) x v)).const_mul r
  refine ⟨_,⟨S,(c2.comp_smul t0.ne').mul_right.mul_left,fun i j a b x => ?_,(((n3 t).cm (r^2)).of (fun x => by ring) (by rw [hr]; field_simp)).2⟩,?_⟩
  --> E : (molecule 30 15 nuclei).energy f < b✝ * ∫ (x : X), f x ^ 2
  --> o : ∀ᶠ (t : ℝ) in nhds 0, 0 < n t ∧ e t + ∑ i, ∑ k, (t * p i k t + t ^ 2 / 2 * q i k t) < b✝ * n t
  --> t2 : e t + ∑ i, ∑ k, (t * p i k t + t ^ 2 / 2 * q i k t) < b✝ * n t;  i j : Fin 30;  a : i ≠ j
  --> b : ↑i < 15 ↔ ↑j < 15;  x : Fin 30 → Space
  --> ⊢ (fun x => r * (c (t • x) * f x)) (x ∘ ⇑(Equiv.swap i j)) = -(fun x => r * (c (t • x) * f x)) x
  · change r*(c ((t•x)∘Equiv.swap i j)*_)=_
    --> ⊢ r * (c ((t • x) ∘ ⇑(Equiv.swap i j)) * f (x ∘ ⇑(Equiv.swap i j))) = -(fun x => r * (c (t • x) * f x)) x
    rw [c4,P i j a b]; /-> ⊢ r * (c (t • x) * -f x) = -(fun x => r * (c (t • x) * f x)) x -/ ring
  --> ⊢ ((molecule 30 15 nuclei).energy fun x => r * (c (t • x) * f x)) < b
  · refine ((((e3 t).add (HI.sum univ fun i => HI.sum univ fun k => ((p3 i k t).cm t).add ((q3 i k t).cm (t^2/2)))).cm (r^2)).of (fun x => ?_) rfl).2.trans_lt (by rwa [hr,inv_mul_lt_iff₀' t1])
    --> x : X  ⊢ (long)
    simp only [kine,D,mul_add (r^2),mul_add (c _^2),mul_sum]; rw [add_right_comm]; simp only [←sum_add_distrib]
    congr 1 <;> sring
abbrev PM := Equiv.Perm (Fin 30)
def OK (σ:PM) : Prop := ∀ l, (σ l).1/15=l.1/15
open Classical in
def sg (σ:PM) : ℝ := if OK σ then ((Equiv.Perm.sign σ:ℤ):ℝ) else 0
lemma sgs (σ) {i j:Fin 30} (h:i≠j) (e:i.1/15=j.1/15) : sg (σ*Equiv.swap i j)= -sg σ := by
  have : OK (σ*Equiv.swap i j) ↔ OK σ := (Equiv.swap i j).forall_congr fun l => by simp only [Equiv.Perm.mul_apply,Equiv.swap_apply_def]; /-> l : Fin 30  ⊢ ↑(σ (if l = i then j else if l = j then i else l)) / 15 = ↑l / 15 ↔ ↑(σ (if l = i then j else if l = j then i else l)) / 15 = ↑(if l = i then j else if l = j then i else l) / 15 -/ grind
  by_cases k:OK σ <;> simp [sg,this,k,h]
def ob (a:Fin 30) := a.1%15
def dl (a b:Fin 30) : ℝ := if ob a=ob b then 1 else 0
lemma agree {σ τ} {s:Finset (Fin 30)} (h:sg σ*sg τ*∏ l∈s, dl (σ l) (τ l)≠0) : ∀ l∈s, τ l=σ l := by
  intro l o
  --> l : Fin 30;  o : l ∈ s
  simp only [mul_ne_zero_iff,prod_ne_zero_iff,sg,dl,ite_ne_right_iff] at h
  --> h : ((OK σ ∧ ↑↑(Equiv.Perm.sign σ) ≠ 0) ∧ OK τ ∧ ↑↑(Equiv.Perm.sign τ) ≠ 0) ∧ ∀ a ∈ s, ob (σ a) = ob (τ a) ∧ 1 ≠ 0
  have := h.1.1.1 l; have := h.1.2.1 l; have := (h.2 l o).1
  --> this✝¹ : ↑(σ l) / 15 = ↑l / 15;  this✝ : ↑(τ l) / 15 = ↑l / 15;  this : ob (σ l) = ob (τ l)
  unfold ob at this; /-> this : ↑(σ l) % 15 = ↑(τ l) % 15 -/ omega
lemma two {σ τ:PM} {i j} (h:∀ l, l≠i → l≠j → τ l=σ l) : τ=σ ∨ τ=σ*Equiv.swap i j := by
  obtain ⟨ρ,rfl⟩ : ∃ ρ, τ=σ*ρ := ⟨σ⁻¹*τ,by simp⟩
  --> ⊢ σ * ρ = σ ∨ σ * ρ = σ * Equiv.swap i j
  simp at h ⊢
  --> h : ∀ (l : Fin 30), ¬l = i → ¬l = j → ρ l = l  ⊢ ρ = 1 ∨ ρ = Equiv.swap i j
  have a := h (ρ i); have b := h (ρ j)
  --> a : ¬ρ i = i → ¬ρ i = j → ρ (ρ i) = ρ i;  b : ¬ρ j = i → ¬ρ j = j → ρ (ρ j) = ρ j
  simp only [EmbeddingLike.apply_eq_iff_eq] at a b
  --> a : ¬ρ i = i → ¬ρ i = j → ρ i = i;  b : ¬ρ j = i → ¬ρ j = j → ρ j = j
  have c := ρ.injective.eq_iff (a:=i) (b:=j)
  --> c : ρ i = ρ j ↔ i = j
  by_cases e:ρ i=i
  --> e : ρ i = i
  · left; ext1 l; simp; /-> l : Fin 30  ⊢ ρ l = l -/ grind
  --> e : ¬ρ i = i
  · right; ext1 l; rw [Equiv.swap_apply_def]; /-> l : Fin 30  ⊢ ρ l = if l = i then j else if l = j then i else l -/ grind
def Sl (F:Fin 30→Fin 30→Space→ℝ) (x:X) := ∑ σ:PM, sg σ*∏ l, F l (σ l) (x l)
lemma dprod {f:Fin 30→Space→ℝ} (h:∀ l, Dec (f l)) : Dec fun x:X => ∏ l, f l (x l) := by
  choose C c k using fun l => (h l).ex
  --> C : Fin 30 → ℝ;  c : ∀ (l : Fin 30), C l ≥ 0
  --> k : ∀ (l : Fin 30) (x : Space), |f l x| ≤ C l * rexp (-‖x‖)
  refine ⟨continuous_finset_prod _ fun l _ => (h l).1.comp (by fun_prop),∏ l, C l,fun x => ?_⟩
  --> x : X  ⊢ |(fun x => ∏ l, f l (x l)) x| ≤ (∏ l, C l) * rexp (-‖x‖)
  rw [abs_prod]; refine (prod_le_prod (fun _ _ => abs_nonneg _) fun l _ => k l _).trans ?_
  --> ⊢ ∏ i, C i * rexp (-‖x i‖) ≤ (∏ l, C l) * rexp (-‖x‖)
  rw [prod_mul_distrib,←Real.exp_sum,sum_neg_distrib]
  --> ⊢ (∏ x, C x) * rexp (-∑ x_1, ‖x x_1‖) ≤ (∏ l, C l) * rexp (-‖x‖)
  exact mul_le_mul_of_nonneg_left (exp_le_exp.2 (neg_le_neg ((pi_norm_le_iff_of_nonneg (by positivity)).2 fun i => single_le_sum (f:=fun i => ‖x i‖) (fun _ _ => norm_nonneg _) (mem_univ i)))) (prod_nonneg fun l _ => c l)
lemma dSl {F} (h:∀ l a, Dec (F l a)) : Dec (Sl F) := Dec.sum _ fun σ => (dprod fun l => h l (σ l)).cm _
lemma Sl2 (F x) : Sl F x^2=∑ σ:PM, ∑ τ:PM, sg σ*sg τ*∏ l, (F l (σ l) (x l)*F l (τ l) (x l)) := by
  rw [pow_two,Sl,sum_mul_sum]; simp only [prod_mul_distrib]; /-> ⊢ ∑ i, ∑ j, (sg i * ∏ l, F l (i l) (x l)) * (sg j * ∏ l, F l (j l) (x l)) = ∑ x_1, ∑ x_2, sg x_1 * sg x_2 * ((∏ x_3, F x_3 (x_1 x_3) (x x_3)) * ∏ x_3, F x_3 (x_2 x_3) (x x_3)) -/ sring
lemma pe (i:Fin 30) (f:Fin 30→ℝ) : ∏ l, f l=f i*∏ l∈univ.erase i, f l := (mul_prod_erase _ _ (mem_univ i)).symm
lemma pe' (i:Fin 30) (f g:Fin 30→ℝ) (h:∀ l, l≠i → f l=g l) : ∏ l, f l=f i*∏ l∈univ.erase i, g l := by
  rw [pe i,prod_congr rfl fun l o => h l (ne_of_mem_erase o)]
lemma iX (i:Fin 30) (f:Fin 30→Space→ℝ) (g:Space→ℝ) : ∫ x:X, g (x i)*∏ l∈univ.erase i, f l (x l)=(∫ y, g y)*∏ l∈univ.erase i, ∫ y, f l y := by
  have := integral_fintype_prod_volume_eq_prod (update f i g)
  --> this : ∫ (x : Fin 30 → Space), ∏ i_1, update f i g i_1 (x i_1) = ∏ i_1, ∫ (x : Space), update f i g i_1 x
  rw [pe' i _ (fun l => ∫ y, f l y) (by simp +contextual),update_self] at this
  --> this : … = (∫ (x : Space), g x) * ∏ l ∈ univ.erase i, ∫ (y : Space), f l y
  rw [←this]; /-> ⊢ ∫ (x : X), g (x i) * ∏ l ∈ univ.erase i, f l (x l) = ∫ (x : Fin 30 → Space), ∏ i_1, update f i g i_1 (x i_1) -/ exact ic fun x => by rw [pe' i _ (fun l => f l (x l)) (by simp +contextual),update_self]
lemma one {F} (d:∀ l a, Dec (F l a)) (i) (o:∀ l, l≠i → ∀ a b, ∫ y, F l a y*F l b y=dl a b) (V:Space→ℝ) (I:∀ f:X→ℝ, Dec f → Integrable fun x => V (x i)*f x) :
    ∫ x, V (x i)*Sl F x^2=∑ σ:PM, sg σ^2*∫ y, V y*F i (σ i) y^2 := by
  refine ((HI.sum univ fun σ:PM => HI.sum univ fun τ:PM => (hi (I _ (dprod fun l => (d l (σ l)).mul (d l (τ l))))).cm (sg σ*sg τ)).of (fun x => by simp only [Sl2,mul_sum]; sring) (sc fun σ => ?_)).2
  --> σ : PM  ⊢ … = ∑ i_1, sg σ * sg i_1 * ∫ (x : X), V (x i) * ∏ l, F l (σ l) (x l) * F l (i_1 l) (x l)
  have e (τ:PM) := iX i (fun l y => F l (σ l) y*F l (τ l) y) fun y => V y*(F i (σ i) y*F i (τ i) y)
  --> e : ∀ (τ : PM), ∫ (x : X), V (x i) * (F i (σ i) (x i) * F i (τ i) (x i)) * ∏ l ∈ univ.erase i, F l (σ l) (x l) * F l (τ l) (x l) = (∫ (y : Space), V y * (F i (σ i) y * F i (τ i) y)) * ∏ l ∈ univ.erase i, ∫ (y : Space), F l (σ l) y * F l (τ l) y
  simp only [pe i,←mul_assoc (V _) (_*_),e]
  --> ⊢ … = ∑ x, sg σ * sg x * ((∫ (y : Space), V y * (F i (σ i) y * F i (x i) y)) * ∏ l ∈ univ.erase i, ∫ (y : Space), F l (σ l) y * F l (x l) y)
  simp only [fun τ:PM => prod_congr (s₁:=univ.erase i) rfl fun l k => o l (ne_of_mem_erase k) (σ l) (τ l)]
  --> ⊢ … = ∑ x, sg σ * sg x * (… * ∏ l ∈ univ.erase i, dl (σ l) (x l))
  rw [Fintype.sum_eq_single σ]
  --> ⊢ … = sg σ * sg σ * ((∫ (y : Space), V y * (F i (σ i) y * F i (σ i) y)) * ∏ l ∈ univ.erase i, dl (σ l) (σ l))
  · simp [dl,pow_two]
  --> ⊢ ∀ (x : PM), x ≠ σ → … = 0
  intro τ n; rw [mul_left_comm]; apply mul_eq_zero_of_right; by_contra k
  --> τ : PM;  n : τ ≠ σ;  k : ¬sg σ * sg τ * ∏ l ∈ univ.erase i, dl (σ l) (τ l) = 0  ⊢ False
  have := two (i:=i) (j:=i) fun l a _ => agree k l (by simp [a])
  --> this : τ = σ ∨ τ = σ * Equiv.swap i i
  simp [n,←Equiv.Perm.one_def] at this
lemma twob {φ:Fin 30→Space→ℝ} (d:∀ a, Dec (φ a)) (o:∀ a b, ∫ y, φ a y*φ b y=dl a b) (W:Fin 30→Fin 30→Fin 30→Fin 30→ℝ) (hW:∀ a b c e, ∫ y, (∫ z, φ a z*φ b z/‖z-y‖)*(φ c y*φ e y)=W a b c e) (i j) :
    ∫ x, Sl (fun _ => φ) x^2/‖x i-x j‖=∑ σ:PM, sg σ^2*(W (σ i) (σ i) (σ j) (σ j)-if (σ i).1/15=(σ j).1/15 then W (σ i) (σ j) (σ j) (σ i) else 0) := by
  by_cases e:j=i
  --> e : j = i
  · simp only [e,sub_self,norm_zero,div_zero,integral_zero,if_true,mul_zero,sum_const_zero]
  --> e : ¬j = i
  obtain ⟨w,_,_,I⟩ := exw
  --> w : Space → ℝ;  left✝¹ : Dec w;  left✝ : ∀ (x : Space), 0 < w x;  I : HI w 1
  have P (f:Fin 30→ℝ) : ∏ l∈univ.erase i, f l=f j*∏ l∈(univ.erase i).erase j, f l := (mul_prod_erase _ _ (by simp [e])).symm
  have z (f:Fin 30→Space→ℝ) (d:∀ l, Dec (f l)) : HI (fun x:X => (∏ l, f l (x l))/‖x i-x j‖) ((∫ y, (∫ z, f i z/‖z-y‖)*f j y)*∏ l∈(univ.erase i).erase j, ∫ y, f l y) := by
    have J := hi ((dprod d).ee i j)
    --> J : HI (fun x => (∏ l, f l (x l)) / ‖x i - x j‖) (∫ (x : X), (∏ l, f l (x l)) / ‖x i - x j‖)
    refine ⟨J.1,(mul_one _).symm.trans ((slice i J I).2.symm.trans ((ic fun x => ?_).trans ((iX i (update f j fun y => (∫ z, f i z/‖z-y‖)*f j y) w).trans ?_)))⟩
    --> x : Fin (29 + 1) → Space
    --> ⊢ (∫ (y : Space), (∏ l, f l (update x i y l)) / ‖update x i y i - update x i y j‖) * w (x i) = w (x i) * ∏ l ∈ univ.erase i, update f j (fun y => …) l (x l)
    · have p (y) := pe' i (fun l => f l (update x i y l)) (fun l => f l (x l)) (by simp +contextual)
      --> p : ∀ (y : Space), ∏ l, f l (update x i y l) = f i (update x i y i) * ∏ l ∈ univ.erase i, f l (x l)
      simp only [p,update_self,update_of_ne e,mul_div_right_comm,integral_mul_const,P]
      --> ⊢ (∫ (a : Space), f i a / ‖a - x j‖) * (f j (x j) * ∏ l ∈ (univ.erase i).erase j, f l (x l)) * w (x i) = w (x i) * ((∫ (z : Space), f i z / ‖z - x j‖) * f j (x j) * ∏ l ∈ (univ.erase i).erase j, …)
      rw [mul_comm,mul_assoc]; congr 3; /-> ⊢ ∏ l ∈ (univ.erase i).erase j, f l (x l) = ∏ l ∈ (univ.erase i).erase j, update f j (fun y => (∫ (z : Space), f i z / ‖z - y‖) * f j y) l (x l) -/ exact prod_congr rfl fun l k => by rw [update_of_ne (ne_of_mem_erase k)]
    --> ⊢ (∫ (y : Space), w y) * ∏ l ∈ univ.erase i, ∫ (y : Space), update f j (fun y => …) l y = (∫ (y : Space), (∫ (z : Space), f i z / ‖z - y‖) * f j y) * …
    · rw [I.2,one_mul,P,update_self]; congr 1; /-> ⊢ ∏ l ∈ (univ.erase i).erase j, … = … -/ exact prod_congr rfl fun l k => by rw [update_of_ne (ne_of_mem_erase k)]
  refine ((HI.sum univ fun σ:PM => HI.sum univ fun τ:PM => (z _ fun l => (d (σ l)).mul (d (τ l))).cm (sg σ*sg τ)).of (fun x => by simp only [Sl2,sum_div,mul_div_assoc]) (sc fun σ => ?_)).2
  --> σ : PM
  --> ⊢ … = ∑ i_1, sg σ * sg i_1 * ((∫ (y : Space), (∫ (z : Space), φ (σ i) z * φ (i_1 i) z / ‖z - y‖) * (φ (σ j) y * φ (i_1 j) y)) * ∏ l ∈ (univ.erase i).erase j, ∫ (y : Space), φ (σ l) y * φ (i_1 l) y)
  simp only [hW,o]
  --> ⊢ … = ∑ x, sg σ * sg x * (W (σ i) (x i) (σ j) (x j) * ∏ x_1 ∈ (univ.erase i).erase j, dl (σ x_1) (x x_1))
  rw [Fintype.sum_eq_add σ (σ*Equiv.swap i j) (by simp [eq_comm,e,Ne.symm e])]
  --> ⊢ … = sg σ * sg σ * (W (σ i) (σ i) (σ j) (σ j) * ∏ x ∈ (univ.erase i).erase j, dl (σ x) (σ x)) + sg σ * sg (σ * Equiv.swap i j) * (W (σ i) ((σ * Equiv.swap i j) i) (σ j) ((σ * Equiv.swap i j) j) * ∏ x ∈ (univ.erase i).erase j, dl (σ x) ((σ * Equiv.swap i j) x))
  · rw [prod_eq_one (by simp [dl]),prod_eq_one fun l k => by simp at k; /-> l : Fin 30;  k : ¬l = j ∧ ¬l = i  ⊢ dl (σ l) ((σ * Equiv.swap i j) l) = 1 -/ simp [dl,Equiv.swap_apply_of_ne_of_ne k.2 k.1]]
    --> ⊢ … = sg σ * sg σ * (W (σ i) (σ i) (σ j) (σ j) * 1) + sg σ * sg (σ * Equiv.swap i j) * (… * 1)
    by_cases k:OK σ
    --> k : OK σ
    · rw [k i,k j]; split_ifs with s
      --> s : ↑i / 15 = ↑j / 15  ⊢ sg σ ^ 2 * (W (σ i) (σ i) (σ j) (σ j) - W (σ i) (σ j) (σ j) (σ i)) = …
      · simp [sgs σ (Ne.symm e) s]; /-> ⊢ … = sg σ * sg σ * W (σ i) (σ i) (σ j) (σ j) + -(sg σ * sg σ * W (σ i) (σ j) (σ j) (σ i)) -/ ring
      --> s : ¬↑i / 15 = ↑j / 15  ⊢ sg σ ^ 2 * (W (σ i) (σ i) (σ j) (σ j) - 0) = …
      · rw [show sg (σ*Equiv.swap i j)=0 from if_neg fun q => s (by simpa [k j] using (q i).symm)]; /-> ⊢ … = … + sg σ * 0 * … -/ ring
    --> k : ¬OK σ
    · simp [sg,k]
  --> ⊢ ∀ (x : PM), x ≠ σ ∧ x ≠ σ * Equiv.swap i j → … = 0
  intro τ n; rw [mul_left_comm]; apply mul_eq_zero_of_right; by_contra k
  --> τ : PM;  n : τ ≠ σ ∧ τ ≠ σ * Equiv.swap i j
  --> k : ¬sg σ * sg τ * ∏ x ∈ (univ.erase i).erase j, dl (σ x) (τ x) = 0  ⊢ False
  exact (two (i:=i) (j:=j) fun l a b => agree k l (by simp [a,b])).elim n.1 n.2
lemma s30 (f:ℕ→ℕ→ℝ) : ∑ a:Fin 30, f (a.1/15) (ob a)=∑ a∈range 15, f 0 a+∑ a∈range 15, f 1 a := by
  refine (Fin.sum_univ_eq_sum_range (fun a => f (a/15) (a%15)) (15+15)).trans ?_
  --> ⊢ ∑ i ∈ range (15 + 15), f (i / 15) (i % 15) = ∑ a ∈ range 15, f 0 a + ∑ a ∈ range 15, f 1 a
  rw [sum_range_add]; /-> ⊢ ∑ x ∈ range 15, f (x / 15) (x % 15) + ∑ x ∈ range 15, f ((15 + x) / 15) ((15 + x) % 15) = … -/ congr 1
lemma slater (φ:ℕ→Space→ℝ) (g:ℕ→Fin 3→Space→ℝ) (G:∀ a, Gr (φ a) (g a)) (S:∀ a, ContDiff ℝ (⊤:ℕ∞) (φ a)) (o:∀ a<15, ∀ b<15, ∫ y, φ a y*φ b y=if a=b then 1 else 0)
    (W:ℕ→ℕ→ℕ→ℕ→ℝ) (hW:∀ a b c e, ∫ y, (∫ z, φ a z*φ b z/‖z-y‖)*(φ c y*φ e y)=W a b c e) {b}
    (E:Enn+2*∑ a∈range 15, ((∑ k, ∫ y, g a k y^2)/2-∫ y, Vn y*φ a y^2)+∑ a∈range 15, ∑ c∈range 15, (2*W a a c c-W a c c a)<b) :
    ∃ g, (molecule 30 15 nuclei).IsState g ∧ (molecule 30 15 nuclei).energy g<b := by
  let F := fun _ a:Fin 30 => φ (ob a)
  let F' := fun (i:Fin 30) k (l a:Fin 30) => if l=i then g (ob a) k else φ (ob a)
  have d (l a) : Dec (F l a) := (G _).1
  have d' (i k l a) : Dec (F' i k l a) := by simp only [F']; split; /-> h✝ : l = i  ⊢ Dec (g (ob a) k) -/ exacts [(G _).2.1 k,(G _).1]
  have O (a b) : ∫ y, φ (ob a) y*φ (ob b) y=dl a b := o _ (Nat.mod_lt _ (by simp)) _ (Nat.mod_lt _ (by simp))
  have s : ContDiff ℝ (⊤:ℕ∞) (Sl F) := ContDiff.sum fun σ _ => contDiff_const.mul (contDiff_prod fun l _ => (S _).comp (by fun_prop))
  have D (i k x) : fderiv ℝ (Sl F) x (eX i k)=Sl (F' i k) x := by
    refine (lined (s.differentiable (by simp)) x _).unique ?_
    --> ⊢ HasDerivAt (fun t => Sl F (x + t • eX i k)) (Sl (F' i k) x) 0
    unfold Sl
    --> ⊢ HasDerivAt (fun t => ∑ σ, sg σ * ∏ l, F l (σ l) ((x + t • eX i k) l)) (∑ σ, sg σ * ∏ l, F' i k l (σ l) (x l)) 0
    refine HasDerivAt.fun_sum fun σ _ => .const_mul _ ?_
    --> σ : PM;  x✝ : σ ∈ univ
    --> ⊢ HasDerivAt (fun t => ∏ l, F l (σ l) ((x + t • eX i k) l)) (∏ l, F' i k l (σ l) (x l)) 0
    have p (t:ℝ) := pe' i (fun l => F l (σ l) ((x+t•eX i k) l)) (fun l => φ (ob (σ l)) (x l)) (by simp +contextual [eX,F])
    --> p : ∀ (t : ℝ), ∏ l, F l (σ l) ((x + t • eX i k) l) = F i (σ i) ((x + t • eX i k) i) * ∏ l ∈ univ.erase i, φ (ob (σ l)) (x l)
    simp only [p]; rw [pe' i _ (fun l => φ (ob (σ l)) (x l)) (by simp +contextual [F'])]
    --> ⊢ HasDerivAt (fun t => F i (σ i) ((x + t • eX i k) i) * ∏ l ∈ univ.erase i, φ (ob (σ l)) (x l)) (F' i k i (σ i) (x i) * ∏ l ∈ univ.erase i, φ (ob (σ l)) (x l)) 0
    apply HasDerivAt.mul_const; /-> ⊢ HasDerivAt (fun y => F i (σ i) ((x + y • eX i k) i)) (F' i k i (σ i) (x i)) 0 -/ simpa [F,F',eX] using (G _).2.2 k (x i)
  have dD (i k) := (dSl (d' i k)).of (D i k)
  --> dD : ∀ (i : Fin 30) (k : Fin 3), Dec fun x => (fderiv ℝ (Sl F) x) (eX i k)
  have N := one d 0 (fun _ _ => O) (fun _ => 1) fun f h => (h.cm 1).ig
  --> N : ∫ (x : X), 1 * Sl F x ^ 2 = ∑ σ, sg σ ^ 2 * ∫ (y : Space), 1 * F 0 (σ 0) y ^ 2
  have n1 (a) : ∫ y, F 0 a y^2=1 := by simp [F,pow_two,O,dl]
  simp only [one_mul,n1,mul_one] at N
  --> N : ∫ (x : X), Sl F x ^ 2 = ∑ x, sg x ^ 2
  have N0 : 0<∑ σ:PM, sg σ^2 := sum_pos' (fun _ _ => sq_nonneg _) ⟨1,mem_univ _,by simp [sg,OK]⟩
  refine cutoff (dSl d) dD s (fun i j a b x => ?_) (N ▸ N0) ?_
  --> E : Enn + 2 * ∑ a ∈ range 15, ((∑ k, ∫ (y : Space), g a k y ^ 2) / 2 - ∫ (y : Space), Vn y * φ a y ^ 2) + ∑ a ∈ range 15, ∑ c ∈ range 15, (2 * W a a c c - W a c c a) < b✝
  --> i j : Fin 30;  a : i ≠ j;  b : ↑i < 15 ↔ ↑j < 15;  x : Fin 30 → Space
  --> ⊢ Sl F (x ∘ ⇑(Equiv.swap i j)) = -Sl F x
  · simp only [Sl,←sum_neg_distrib]
    --> ⊢ ∑ σ, sg σ * ∏ l, F l (σ l) ((x ∘ ⇑(Equiv.swap i j)) l) = ∑ x_1, -(sg x_1 * ∏ l, F l (x_1 l) (x l))
    refine Fintype.sum_equiv (Equiv.mulRight (Equiv.swap i j)) _ _ fun σ => ?_
    --> σ : Equiv.Perm (Fin 30)
    --> ⊢ … = -(sg ((Equiv.mulRight (Equiv.swap i j)) σ) * ∏ l, F l (((Equiv.mulRight (Equiv.swap i j)) σ) l) (x l))
    simp only [Equiv.coe_mulRight]; rw [sgs σ a (by omega),neg_mul,neg_neg,←Equiv.prod_comp (Equiv.swap i j)]; /-> ⊢ sg σ * ∏ i_1, F ((Equiv.swap i j) i_1) (σ ((Equiv.swap i j) i_1)) ((x ∘ ⇑(Equiv.swap i j)) ((Equiv.swap i j) i_1)) = sg σ * ∏ l, F l ((σ * Equiv.swap i j) l) (x l) -/ simp [F]
  --> ⊢ (molecule 30 15 nuclei).energy (Sl F) < b * ∫ (x : X), Sl F x ^ 2
  have K (i k) := one (d' i k) i (by simp +contextual [F',O]) (fun _ => 1) fun f h => (h.cm 1).ig
  --> K : ∀ (i : Fin 30) (k : Fin 3), ∫ (x : X), 1 * Sl (F' i k) x ^ 2 = ∑ σ, sg σ ^ 2 * ∫ (y : Space), 1 * F' i k i (σ i) y ^ 2
  simp only [one_mul] at K
  --> K : ∀ (i : Fin 30) (k : Fin 3), ∫ (x : X), Sl (F' i k) x ^ 2 = ∑ x, sg x ^ 2 * ∫ (y : Space), F' i k i (x i) y ^ 2
  have V := fun i => one d i (fun _ _ => O) Vn fun f h => h.vn i
  --> V : ∀ (i : Fin 30), ∫ (x : X), Vn (x i) * Sl F x ^ 2 = ∑ σ, sg σ ^ 2 * ∫ (y : Space), Vn y * F i (σ i) y ^ 2
  have T := (((HI.sum univ fun i => HI.sum univ fun j => ⟨(dSl d).sq.ee i j,twob (d 0) O _ (fun _ _ _ _ => hW ..) i j⟩).cm (1/2)).of (g:=fun x => Ve x*Sl F x^2) (fun x => by simp only [Ve,sum_div,sum_mul,mul_sum]; sring) rfl).2
  --> T : ∫ (x : X), (fun x => Ve x * Sl F x ^ 2) x = 1 / 2 * ∑ i, ∑ i_1, ∑ σ, sg σ ^ 2 * (W (ob (σ i)) (ob (σ i)) (ob (σ i_1)) (ob (σ i_1)) - if ↑(σ i) / 15 = ↑(σ i_1) / 15 then W (ob (σ i)) (ob (σ i_1)) (ob (σ i_1)) (ob (σ i)) else 0)
  rw [Particles.energy,(ene (dSl d) dD).2,T,N]; simp only [D,K,V]
  --> ⊢ ∑ x, ((∑ x_1, ∑ x_2, sg x_2 ^ 2 * ∫ (y : Space), F' x x_1 x (x_2 x) y ^ 2) / 2 - ∑ σ, sg σ ^ 2 * ∫ (y : Space), Vn y * F x (σ x) y ^ 2) + 1 / 2 * ∑ i, ∑ i_1, ∑ σ, sg σ ^ 2 * (W (ob (σ i)) (ob (σ i)) (ob (σ i_1)) (ob (σ i_1)) - if ↑(σ i) / 15 = ↑(σ i_1) / 15 then W (ob (σ i)) (ob (σ i_1)) (ob (σ i_1)) (ob (σ i)) else 0) + Enn * ∑ x, sg x ^ 2 < b * ∑ x, sg x ^ 2
  refine lt_of_eq_of_lt ?_ (mul_lt_mul_of_pos_right E N0)
  --> ⊢ … = (Enn + 2 * ∑ a ∈ range 15, ((∑ k, ∫ (y : Space), g a k y ^ 2) / 2 - ∫ (y : Space), Vn y * φ a y ^ 2) + ∑ a ∈ range 15, ∑ c ∈ range 15, (2 * W a a c c - W a c c a)) * ∑ x, sg x ^ 2
  simp only [sum_comm (t:=(univ:Finset PM)),sum_sub_distrib (s:=univ),sum_div,←mul_sum _ _ (sg _^2),F,F',if_true,mul_div_assoc]
  have a1 (σ:PM) := (Equiv.sum_comp σ _).trans (s30 fun _ a => ∑ k, (∫ y, g a k y^2)/2)
  --> a1 : ∀ (σ : PM), ∑ i, ∑ k, (∫ (y : Space), g (ob (σ i)) k y ^ 2) / 2 = ∑ a ∈ range 15, ∑ k, (∫ (y : Space), g a k y ^ 2) / 2 + ∑ a ∈ range 15, ∑ k, (∫ (y : Space), g a k y ^ 2) / 2
  --> ⊢ (long)
  have a2 (σ:PM) := (Equiv.sum_comp σ _).trans (s30 fun _ a => ∫ y, Vn y*φ a y^2)
  --> a2 : ∀ (σ : PM), ∑ i, ∫ (y : Space), Vn y * φ (ob (σ i)) y ^ 2 = (∑ a ∈ range 15, ∫ (y : Space), Vn y * φ a y ^ 2) + ∑ a ∈ range 15, ∫ (y : Space), Vn y * φ a y ^ 2
  --> ⊢ (long)
  have a3 (σ:PM) (f:ℕ→ℕ→ℕ→ℕ→ℝ) : ∑ i, ∑ j, f ((σ i).1/15) (ob (σ i)) ((σ j).1/15) (ob (σ j))=_ :=
    (sc fun i => (Equiv.sum_comp σ _).trans (s30 (f _ _))).trans ((Equiv.sum_comp σ _).trans (s30 fun s a => ∑ c∈range 15, f s a 0 c+∑ c∈range 15, f s a 1 c))
  --> a3 : ∀ (σ : PM) (f : ℕ → ℕ → ℕ → ℕ → ℝ), ∑ i, ∑ j, f (↑(σ i) / 15) (ob (σ i)) (↑(σ j) / 15) (ob (σ j)) = ∑ a ∈ range 15, (∑ c ∈ range 15, f 0 a 0 c + ∑ c ∈ range 15, f 0 a 1 c) + ∑ a ∈ range 15, (∑ c ∈ range 15, f 1 a 0 c + ∑ c ∈ range 15, f 1 a 1 c)
  --> ⊢ (long)
  have a4 := fun σ => a3 σ fun _ a _ c => W a a c c
  --> a4 : ∀ (σ : PM), ∑ i, ∑ j, W (ob (σ i)) (ob (σ i)) (ob (σ j)) (ob (σ j)) = ∑ a ∈ range 15, (∑ c ∈ range 15, W a a c c + ∑ c ∈ range 15, W a a c c) + ∑ a ∈ range 15, (∑ c ∈ range 15, W a a c c + ∑ c ∈ range 15, W a a c c)
  --> ⊢ (long)
  have a5 := fun σ => a3 σ fun s a t c => if s=t then W a c c a else 0
  --> a5 : ∀ (σ : PM), (∑ i, ∑ j, if ↑(σ i) / 15 = ↑(σ j) / 15 then W (ob (σ i)) (ob (σ j)) (ob (σ j)) (ob (σ i)) else 0) = ∑ a ∈ range 15, ((∑ c ∈ range 15, if 0 = 0 then W a c c a else 0) + ∑ c ∈ range 15, if 0 = 1 then W a c c a else 0) + ∑ a ∈ range 15, ((∑ c ∈ range 15, if 1 = 0 then W a c c a else 0) + ∑ c ∈ range 15, if 1 = 1 then W a c c a else 0)
  --> ⊢ (long)
  simp only [a1,a2,a4,a5,←sum_mul,if_true,zero_ne_one,one_ne_zero,if_false,sum_const_zero,sum_add_distrib,sum_sub_distrib,←mul_sum]; ring
end W
end
end
section
open MeasureTheory Finset Function Numerics
open Real (exp exp_pos exp_add exp_le_exp)
open scoped Real
set_option maxHeartbeats 1000000
noncomputable section
namespace W
lemma ps0 (x) : 0<ps x := by unfold ps; split <;> simp [*]
lemma tri (n) (f:ℕ→ℕ→ℝ) (h:∀ i j, f i j=f j i) : ∑ i∈range n, ∑ j∈range (i+1), (tw i j:ℝ)*f i j=∑ i∈range n, ∑ j∈range n, f i j := by
  induction n with
  --> ⊢ ∑ i ∈ range 0, ∑ j ∈ range (i + 1), ↑(tw i j) * f i j = ∑ i ∈ range 0, ∑ j ∈ range 0, f i j
  | zero => simp
  | succ n e =>
    --> e : ∑ i ∈ range n, ∑ j ∈ range (i + 1), ↑(tw i j) * f i j = ∑ i ∈ range n, ∑ j ∈ range n, f i j
    --> ⊢ ∑ i ∈ range (n + 1), ∑ j ∈ range (i + 1), ↑(tw i j) * f i j = ∑ i ∈ range (n + 1), ∑ j ∈ range (n + 1), f i j
    rw [sum_range_succ,e]; simp only [sum_range_succ,sum_add_distrib]
    --> ⊢ ∑ i ∈ range n, ∑ j ∈ range n, f i j + (∑ j ∈ range n, ↑(tw n j) * f n j + ↑(tw n n) * f n n) = ∑ i ∈ range n, ∑ j ∈ range n, f i j + ∑ j ∈ range n, f n j + (∑ x ∈ range n, f x n + f n n)
    rw [sum_congr rfl (g:=fun j => 2*f n j) (f:=fun j => (tw n j:ℝ)*f n j) fun j o => by simp [tw,(mem_range.1 o).ne]]
    --> ⊢ ∑ i ∈ range n, ∑ j ∈ range n, f i j + (∑ j ∈ range n, 2 * f n j + ↑(tw n n) * f n n) = …
    simp [tw,h _ n,←mul_sum]; /-> ⊢ ∑ i ∈ range n, ∑ j ∈ range n, f i j + (2 * ∑ i ∈ range n, f n i + f n n) = ∑ i ∈ range n, ∑ j ∈ range n, f i j + ∑ i ∈ range n, f n i + (∑ i ∈ range n, f n i + f n n) -/ ring
def lc (n:ℕ) (c:ℕ→ℝ) (f:ℕ→Space→ℝ) (x:Space) := ∑ p∈range n, c p*f p x
def bf (n:ℕ) (M:ℕ→ℕ→ℝ) (c d:ℕ→ℝ) := ∑ p∈range n, c p*∑ q∈range n, M p q*d q
def vm (n:ℕ) (c:ℕ→ℝ) (M:ℕ→ℕ→ℝ) (p:ℕ) := ∑ a∈range n, c a*M a p
lemma lcv (n m c M f x) : lc n (vm m c M) f x=∑ a∈range m, c a*lc n (M a) f x := by
  simp only [lc,vm,sum_mul,mul_sum,mul_assoc]; /-> ⊢ ∑ p ∈ range n, ∑ x_1 ∈ range m, c x_1 * (M x_1 p * f p x) = ∑ a ∈ range m, ∑ i ∈ range n, c a * (M a i * f i x) -/ exact sum_comm
lemma bf1 (n m c A M d) : bf n M (vm m c A) d=∑ a∈range m, c a*bf n M (A a) d := lcv n m c A (fun p _ => ∑ q∈range n, M p q*d q) 0
lemma bft (n M c d) : bf n M c d=bf n (fun p q => M q p) d c := by simp only [bf,mul_sum]; rw [sum_comm]; /-> ⊢ ∑ y ∈ range n, ∑ x ∈ range n, c x * (M x y * d y) = ∑ x ∈ range n, ∑ i ∈ range n, d x * (M i x * c i) -/ sring
lemma bf2 (n m c A M d) : bf n M d (vm m c A)=∑ a∈range m, bf n M d (A a)*c a := by rw [bft,bf1]; /-> ⊢ ∑ a ∈ range m, c a * bf n (fun p q => M q p) (A a) d = ∑ a ∈ range m, bf n M d (A a) * c a -/ exact sc fun _ => by rw [←bft,mul_comm]
lemma bfv (n m c d A B M) : bf n M (vm m c A) (vm m d B)=bf m (fun a b => bf n M (A a) (B b)) c d := by rw [bf1]; simp only [bf2]; /-> ⊢ ∑ x ∈ range m, c x * ∑ a ∈ range m, bf n M (A x) (B a) * d a = bf m (fun a b => bf n M (A a) (B b)) c d -/ rfl
lemma ibf {f g:ℕ→Space→ℝ} {V:Space→ℝ} {M} (h:∀ p q, HI (fun x => V x*(f p x*g q x)) (M p q)) (n c d) : HI (fun x => V x*(lc n c f x*lc n d g x)) (bf n M c d) :=
  (HI.sum (range n) fun p => HI.sum (range n) fun q => (h p q).cm (c p*d q)).of (fun x => by rw [lc,lc,sum_mul_sum]; simp only [mul_sum]; sring) (by simp only [bf,mul_sum]; /-> ⊢ ∑ x ∈ range n, ∑ i ∈ range n, c x * (M x i * d i) = ∑ i ∈ range n, ∑ i_1 ∈ range n, c i * d i_1 * M i i_1 -/ sring)
lemma ibf1 {f g:ℕ→Space→ℝ} {M} (h:∀ p q, HI (fun x => f p x*g q x) (M p q)) (n c d) : HI (fun x => lc n c f x*lc n d g x) (bf n M c d) := by
  simpa using ibf (V:=fun _ => 1) (by simpa using h) n c d
section
variable {a b:ℝ} (h:0<a) (k:0<b) (c d:ℕ→ℝ)
def so (a b c d) := exp (-(a*b/(a+b))*dd c d)*gv (a+b)
include h k
lemma iS : HI (fun x => gs a c x*gs b d x) (so a b c d) := ((igs (add_pos h k) _).cm _).of (gmul (add_pos h k) _ _) rfl
lemma iT : HI (fun x => gk a c x*gs b d x) (so a b c d*m2 a (a+b) (dd (mid a b c d) c)) :=
  ((mom (add_pos h k) (mid a b c d) c c (3*a) (-2*a^2) 1 0).cm (exp (-(a*b/(a+b))*dd c d))).of (fun x => by rw [gk,mul_assoc,gmul (add_pos h k)]; ring) (by unfold so m2; /-> ⊢ rexp (-(a * b / (a + b)) * dd c d) * gv (a + b) * (3 * a - 2 * a * a * (dd (mid a b c d) c + 3 / (2 * (a + b)))) = rexp (-(a * b / (a + b)) * dd c d) * (gv (a + b) * ((3 * a + -2 * a ^ 2 * (dd (mid a b c d) c + 3 / (2 * (a + b)))) * (1 + 0 * (dd (mid a b c d) c + 3 / (2 * (a + b)))) + -2 * a ^ 2 * 0 * (3 / (2 * (a + b) ^ 2) + (dd (mid a b c d) c + dd (mid a b c d) c - dd c c) / (a + b)))) -/ ring)
lemma iC (C) : HI (fun x => 1/√(r2 C x)*(gs a c x*gs b d x)) (so a b c d*ke (a+b) (dd (mid a b c d) C)) :=
  ((icou (add_pos h k) (mid a b c d) C).cm _).of (fun x => by rw [gmul (add_pos h k)]; ring) (mul_assoc ..)
lemma iV : HI (fun x => Vn x*(gs a c x*gs b d x)) (∑ A∈range 8, Zn A*(so a b c d*ke (a+b) (dd (mid a b c d) (Rn A)))) :=
  (HI.sum _ fun A => (iC h k c d _).cm _).of (fun x => by simp only [Vn,sum_mul,mul_assoc]) rfl
end
section
variable {a:ℕ→ℝ} (h:∀ p, 0<a p) (z:ℕ→ℕ→ℝ) (n:ℕ) (c:ℕ→ℝ)
include h
lemma grl : Gr (lc n c fun p => gs (a p) (z p)) fun k => lc n c fun p => gd (a p) (z p) k :=
  ⟨Dec.sum _ fun p => (dgs (h p) _).cm _,fun _ => Dec.sum _ fun p => (dgd (h p) _ _).cm _,fun _ => LD.sum _ fun _ => (lgs _ _ _).cm _⟩
lemma grn {f g} (G:Gr f g) : HI (fun x => ∑ k, lc n c (fun p => gd (a p) (z p) k) x*g k x-2*(lc n c (fun p => gk (a p) (z p)) x*f x)) 0 :=
  (HI.sum (range n) fun p => (green G (h p) (z p)).cm (c p)).of (fun x => by simp only [lc,Fin.sum_univ_three,sum_mul,mul_sum,←sum_add_distrib,←sum_sub_distrib]; sring) (by simp)
end
lemma ha1 (p) : 0<ha p := ps0 _
def hg (p) := gs (ha p) (hz p)
lemma iHS (p q) : HI (fun x => hg p x*hg q x) (hS p q) := iS (ha1 p) (ha1 q) _ _
lemma hSc (p q) : hS p q=hS q p := (iHS p q).eq (iHS q p) fun _ => mul_comm ..
lemma orth (F:∀ j<15, 0<hN j) : ∀ a<15, ∀ b<15, bf nh hS (hQ a) (hQ b)=if a=b then 1 else 0 := by
  have s (c d) : bf 15 hG c d=bf 15 hG d c := by
    rw [bft]; congr 1; ext a b; /-> a b : ℕ  ⊢ hG b a = hG a b -/ exact (bft nh hS (hc b) (hc a)).trans (by simp only [hSc]; /-> ⊢ bf nh (fun p q => hS p q) (hc a) (hc b) = hG a b -/ rfl)
  have o (i) : i<15 → ∀ j < i, bf 15 hG (hL i) (hL j)=0 := by
    induction i using Nat.strong_induction_on with | _ i e =>
    --> e : ∀ m < i, m < 15 → ∀ j < m, bf 15 hG (hL m) (hL j) = 0
    intro l j k
    --> l : i < 15;  j : ℕ;  k : j < i
    have : hL i=fun e => (if i=e then 1 else 0)-vm i (fun j => (∑ c∈range 15, hG i c*hL j c)/hN j) hL e := by ext e; rw [hL]; push_cast; /-> e : ℕ  ⊢ (if i = e then 1 else 0) - ∑ j ∈ range i, ((∑ c ∈ range 15, hG i c * hL j c) / ∑ a ∈ range 15, hL j a * ∑ c ∈ range 15, hG a c * hL j c) * hL j e = … -/ rfl
    rw [this,bf]; simp only [sub_mul,sum_sub_distrib]
    --> ⊢ ∑ x ∈ range 15, (if i = x then 1 else 0) * ∑ q ∈ range 15, hG x q * hL j q - ∑ x ∈ range 15, vm i (fun j => (∑ c ∈ range 15, hG i c * hL j c) / hN j) hL x * ∑ q ∈ range 15, hG x q * hL j q = 0
    rw [←bf,←bf,bf1,sum_eq_single_of_mem j (mem_range.2 k)]
    --> ⊢ bf 15 hG (fun x => if i = x then 1 else 0) (hL j) - … * bf 15 hG (hL j) (hL j) = 0
    · rw [show bf 15 hG (hL j) (hL j)=hN j from rfl,div_mul_cancel₀ _ (F j (by omega)).ne']; /-> ⊢ bf 15 hG (fun x => if i = x then 1 else 0) (hL j) - ∑ c ∈ range 15, hG i c * hL j c = 0 -/ simp [bf,l]
    --> ⊢ ∀ b ∈ range i, b ≠ j → (∑ c ∈ range 15, hG i c * hL b c) / hN b * bf 15 hG (hL b) (hL j) = 0
    intro m p q; rw [mem_range] at p
    --> m : ℕ;  p : m < i;  q : m ≠ j
    --> ⊢ (∑ c ∈ range 15, hG i c * hL m c) / hN m * bf 15 hG (hL m) (hL j) = 0
    rcases q.lt_or_gt with q|q
    --> q : m < j
    · rw [s,e j k (by omega) m q,mul_zero]
    --> q : j < m
    · rw [e m p (by omega) j q,mul_zero]
  intro a p b q
  --> a : ℕ;  p : a < 15;  b : ℕ;  q : b < 15
  have : bf nh hS (hQ a) (hQ b)=bf 15 hG (hL a) (hL b)/(√(hN a)*√(hN b)) := by
    rw [show bf 15 hG (hL a) (hL b)=_ from (bfv nh 15 _ _ hc hc hS).symm]
    --> ⊢ bf nh hS (hQ a) (hQ b) = bf nh hS (vm 15 (hL a) hc) (vm 15 (hL b) hc) / (√(hN a) * √(hN b))
    simp only [bf,mul_sum,sum_div]; refine sc fun _ => sc fun _ => ?_; unfold hQ vm; /-> ⊢ (∑ a_1 ∈ range 15, hL a a_1 * hc a_1 x✝¹) / √(hN a) * (hS x✝¹ x✝ * ((∑ a ∈ range 15, hL b a * hc a x✝) / √(hN b))) = (∑ a_1 ∈ range 15, hL a a_1 * hc a_1 x✝¹) * (hS x✝¹ x✝ * ∑ a ∈ range 15, hL b a * hc a x✝) / (√(hN a) * √(hN b)) -/ ring
  rw [this]; rcases lt_trichotomy a b with h|rfl|h
  --> h : a < b  ⊢ bf 15 hG (hL a) (hL b) / (√(hN a) * √(hN b)) = if a = b then 1 else 0
  · simp [s (hL a),o b q a h,h.ne]
  --> q : a < 15;  this : bf nh hS (hQ a) (hQ a) = bf 15 hG (hL a) (hL a) / (√(hN a) * √(hN a))
  --> ⊢ bf 15 hG (hL a) (hL a) / (√(hN a) * √(hN a)) = if a = a then 1 else 0
  · rw [Real.mul_self_sqrt (F a p).le,if_pos rfl]; /-> ⊢ bf 15 hG (hL a) (hL a) / hN a = 1 -/ exact div_self (F a p).ne'
  --> h : b < a  ⊢ bf 15 hG (hL a) (hL b) / (√(hN a) * √(hN b)) = if a = b then 1 else 0
  · simp [o a p b h,h.ne']
lemma eight (n) (f:ℕ→ℕ→ℕ→ℕ→ℝ) (a:∀ p q r s, f p q r s=f q p r s) (b:∀ p q r s, f p q r s=f r s p q) :
    ∑ p∈range n, ∑ r∈range (p+1), (tw p r:ℝ)*∑ q∈range (p+1), (tw p q:ℝ)*∑ s∈range (r+1), (tw r s:ℝ)*f p q r s=∑ p∈range n, ∑ q∈range n, ∑ r∈range n, ∑ s∈range n, f p q r s := by
  rw [tri,←tri n (fun p q => ∑ r∈range n, ∑ s∈range n, f p q r s) fun p q => by simp only [a p q]]
  --> ⊢ ∑ i ∈ range n, ∑ j ∈ range n, ∑ q ∈ range (i + 1), ↑(tw i q) * ∑ s ∈ range (j + 1), ↑(tw j s) * f i q j s = ∑ i ∈ range n, ∑ j ∈ range (i + 1), ↑(tw i j) * ∑ r ∈ range n, ∑ s ∈ range n, f i j r s
  · refine sc fun p => sum_comm.trans (sc fun q => ?_)
    --> p q : ℕ
    --> ⊢ ∑ x ∈ range n, ↑(tw p q) * ∑ s ∈ range (x + 1), ↑(tw x s) * f p q x s = ↑(tw p q) * ∑ r ∈ range n, ∑ s ∈ range n, f p q r s
    rw [←mul_sum,tri]; intro r s; /-> r s : ℕ  ⊢ f p q r s = f p q s r -/ rw [b,a,b]
  --> ⊢ ∀ (i j : ℕ), ∑ q ∈ range (i + 1), ↑(tw i q) * ∑ s ∈ range (j + 1), ↑(tw j s) * f i q j s = ∑ q ∈ range (j + 1), ↑(tw j q) * ∑ s ∈ range (i + 1), ↑(tw i s) * f j q i s
  intro p r; simp only [mul_sum]; rw [sum_comm]; /-> p r : ℕ  ⊢ ∑ y ∈ range (r + 1), ∑ x ∈ range (p + 1), ↑(tw p x) * (↑(tw r y) * f p x r y) = ∑ x ∈ range (r + 1), ∑ i ∈ range (p + 1), ↑(tw r x) * (↑(tw p i) * f r x p i) -/ exact sc fun _ => sc fun _ => by rw [b]; /-> ⊢ ↑(tw p x✝) * (↑(tw r x✝¹) * f r x✝¹ p x✝) = ↑(tw r x✝¹) * (↑(tw p x✝) * f r x✝¹ p x✝) -/ ring
lemma upper (F:∀ j<15, 0<hN j) {b} (E:Eup<b) : ∃ g, (molecule 30 15 nuclei).IsState g ∧ (molecule 30 15 nuclei).energy g<b := by
  have G := fun a => grl ha1 hz nh (hQ a)
  --> G : ∀ (a : ℕ), Gr (lc nh (hQ a) fun p => gs (ha p) (hz p)) fun k => lc nh (hQ a) fun p => gd (ha p) (hz p) k
  refine slater (fun a => lc nh (hQ a) hg) _ G (fun a => ?_) (fun a p b q => (ibf1 iHS ..).2.trans (orth F a p b q)) (fun a b c d => bf nh (fun p q => bf nh (eri p q) (hQ c) (hQ d)) (hQ a) (hQ b)) (fun a b c d => ?_) (lt_of_eq_of_lt ?_ E)
  --> a : ℕ  ⊢ ContDiff ℝ (↑⊤) (lc nh (hQ a) hg)
  · unfold lc hg gs; simp only [r2e]; /-> ⊢ ContDiff ℝ ↑⊤ fun x => ∑ x_1 ∈ range nh, hQ a x_1 * rexp (-ha x_1 * ((x.ofLp 0 - hz x_1 0) ^ 2 + (x.ofLp 1 - hz x_1 1) ^ 2 + (x.ofLp 2 - hz x_1 2) ^ 2)) -/ fun_prop
  --> E : Eup < b✝;  a b c d : ℕ
  --> ⊢ ∫ (y : Space), (∫ (z : Space), lc nh (hQ a) hg z * lc nh (hQ b) hg z / ‖z - y‖) * (lc nh (hQ c) hg y * lc nh (hQ d) hg y) = bf nh (fun p q => bf nh (eri p q) (hQ c) (hQ d)) (hQ a) (hQ b)
  · have e (y) : ∫ z, lc nh (hQ a) hg z*lc nh (hQ b) hg z/‖z-y‖=bf nh (fun p q => hS p q*ke (ha p+ha q) (dd (hP p q) (co y))) (hQ a) (hQ b) :=
      ((ibf (f:=hg) (g:=hg) (fun p q => iC (ha1 p) (ha1 q) (hz p) (hz q) (co y)) nh (hQ a) (hQ b)).of (fun z => by rw [nsub]; ring) rfl).2
    have i (p q r s) : HI (fun y => hS p q*ke (ha p+ha q) (dd (hP p q) (co y))*(hg r y*hg s y)) (eri p q r s) := by
      have o := add_pos (ha1 r) (ha1 s)
      --> o : 0 < ha r + ha s
      refine ((ike o (add_pos (ha1 p) (ha1 q)) (hP r s) (hP p q)).cm (hS p q*exp (-(ha r*ha s/(ha r+ha s))*dd (hz r) (hz s)))).of (fun y => ?_) ?_
      --> y : Space
      --> ⊢ … = hS p q * rexp (-(ha r * ha s / (ha r + ha s)) * dd (hz r) (hz s)) * (gs (ha r + ha s) (hP r s) y * ke (ha p + ha q) (r2 (hP p q) y))
      · rw [hg,hg,gmul o,r2,ddc (co y),show mid _ _ _ _=hP r s from rfl]; /-> ⊢ … * (… * gs (ha r + ha s) (hP r s) y) = hS p q * rexp (-(ha r * ha s / (ha r + ha s)) * dd (hz r) (hz s)) * (gs (ha r + ha s) (hP r s) y * ke (ha p + ha q) (dd (hP p q) (co y))) -/ ring
      --> ⊢ eri p q r s = hS p q * rexp (-(ha r * ha s / (ha r + ha s)) * dd (hz r) (hz s)) * (gv (ha r + ha s) * ke (1 / (1 / (ha r + ha s) + 1 / (ha p + ha q))) (dd (hP r s) (hP p q)))
      · rw [ddc (hP r s),add_comm (1/_),eri,hS.eq_1 r s]; /-> ⊢ hS p q * (rexp (-(ha r * ha s / (ha r + ha s)) * (sq2 (hz r 0 - hz s 0) + sq2 (hz r 1 - hz s 1) + sq2 (hz r 2 - hz s 2))) * gv (ha r + ha s)) * ke (1 / (hI p q + hI r s)) (sq2 (hP p q 0 - hP r s 0) + sq2 (hP p q 1 - hP r s 1) + sq2 (hP p q 2 - hP r s 2)) = … * (gv (ha r + ha s) * ke (1 / (1 / (ha p + ha q) + 1 / (ha r + ha s))) (dd (hP p q) (hP r s))) -/ simp only [dd,hI,mul_assoc]
    refine ((HI.sum (range nh) fun p => HI.sum (range nh) fun q => (ibf (i p q) nh (hQ c) (hQ d)).cm (hQ a p*hQ b q)).of (fun y => ?_) ?_).2
    --> y : Space
    --> ⊢ … = ∑ i ∈ range nh, ∑ i_1 ∈ range nh, hQ a i * hQ b i_1 * (hS i i_1 * ke (ha i + ha i_1) (dd (hP i i_1) (co y)) * (lc nh (hQ c) hg y * lc nh (hQ d) hg y))
    · simp only [e,bf,mul_sum,sum_mul]; /-> ⊢ ∑ x ∈ range nh, ∑ i ∈ range nh, hQ a x * (hS x i * ke (ha x + ha i) (dd (hP x i) (co y)) * hQ b i) * … = … -/ sring
    --> ⊢ … = ∑ i ∈ range nh, ∑ i_1 ∈ range nh, hQ a i * hQ b i_1 * bf nh (eri i i_1) (hQ c) (hQ d)
    · rw [bf]; simp only [mul_sum]; /-> ⊢ ∑ x ∈ range nh, ∑ i ∈ range nh, hQ a x * (bf nh (eri x i) (hQ c) (hQ d) * hQ b i) = … -/ sring
  --> ⊢ Enn + 2 * ∑ a ∈ range 15, ((∑ k, ∫ (y : Space), lc nh (hQ a) (fun p => gd (ha p) (hz p) k) y ^ 2) / 2 - ∫ (y : Space), Vn y * lc nh (hQ a) hg y ^ 2) + ∑ a ∈ range 15, ∑ c ∈ range 15, (2 * bf nh (fun p q => bf nh (eri p q) (hQ c) (hQ c)) (hQ a) (hQ a) - bf nh (fun p q => bf nh (eri p q) (hQ c) (hQ a)) (hQ a) (hQ c)) = Eup
  have T (a) := (HI.sum univ fun k => hs _ ((G a).2.1 k).sq).eq ((grn ha1 hz nh (hQ a) (G a)).add ((ibf1 (fun p q => iT (ha1 p) (ha1 q) (hz p) (hz q)) nh (hQ a) (hQ a)).cm 2)) fun x => by simp [pow_two]
  --> T : ∀ (a : ℕ), ∑ i, ∫ (x : Space), (fun k => lc nh (hQ a) fun p => gd (ha p) (hz p) k) i x ^ 2 = 0 + 2 * bf nh (fun p q => so (ha p) (ha q) (hz p) (hz q) * m2 (ha p) (ha p + ha q) (dd (mid (ha p) (ha q) (hz p) (hz q)) (hz p))) (hQ a) (hQ a)
  have V (a) : ∫ y, Vn y*lc nh (hQ a) hg y^2=_ := ((ibf (f:=hg) (g:=hg) (fun p q => iV (ha1 p) (ha1 q) (hz p) (hz q)) nh (hQ a) (hQ a)).of (fun _ => by ring) rfl).2
  --> V : ∀ (a : ℕ), ∫ (y : Space), Vn y * lc nh (hQ a) hg y ^ 2 = bf nh (fun p q => ∑ A ∈ range 8, Zn A * (so (ha p) (ha q) (hz p) (hz q) * ke (ha p + ha q) (dd (mid (ha p) (ha q) (hz p) (hz q)) (Rn A)))) (hQ a) (hQ a)
  have D (M) : ∑ a∈range 15, bf nh M (hQ a) (hQ a)=∑ p∈range nh, ∑ q∈range nh, hD p q*M p q := by
    simp only [bf,hD,mul_sum,sum_mul,sum_comm (s:=range 15)]; /-> ⊢ ∑ x ∈ range nh, ∑ y ∈ range nh, ∑ x_1 ∈ range 15, hQ x_1 x * (M x y * hQ x_1 y) = ∑ x ∈ range nh, ∑ q ∈ range nh, ∑ i ∈ range 15, hQ i x * hQ i q * M x q -/ sring
  unfold Eup
  refine congrArg₂ _ ?_ ?_
  --> ⊢ … = Enn + 2 * ∑ p ∈ range nh, ∑ q ∈ range nh, hD p q * (hS p q * m2 (ha p) (ha p + ha q) (sq2 (hP p q 0 - hz p 0) + sq2 (hP p q 1 - hz p 1) + sq2 (hP p q 2 - hz p 2)) - ∑ A ∈ range 8, Zn A * (hS p q * ke (ha p + ha q) (sq2 (hP p q 0 - Rn A 0) + sq2 (hP p q 1 - Rn A 1) + sq2 (hP p q 2 - Rn A 2))))
  · simp only [T,V,zero_add,mul_div_cancel_left₀ _ (two_ne_zero' ℝ),sum_sub_distrib,D,mul_sub (hD _ _)]; rfl
  --> ⊢ … = (∑ p ∈ range nh, ∑ r ∈ range (p + 1), ↑(tw p r) * ∑ q ∈ range (p + 1), ↑(tw p q) * ∑ s ∈ range (r + 1), ↑(tw r s) * ((4 * hD p q * hD r s - hD p r * hD q s - hD p s * hD q r) * eri p q r s)) / 2
  have Dc (p q) : hD p q=hD q p := sc fun _ => mul_comm ..
  have e1 (p q r s) : eri p q r s=eri q p r s := by simp only [eri,hSc p q,hI,hP,add_comm (ha p),add_comm (ha p*_)]
  have e2 (p q r s) : eri p q r s=eri r s p q := by rw [eri,eri,←dd,←dd,ddc,add_comm,mul_comm (hS p q)]
  rw [eight nh _ (fun p q r s => by rw [e1,Dc p q]; ring) fun p q r s => by rw [e2,Dc p r,Dc q s,Dc p s,Dc q r]; /-> p q r s : ℕ  ⊢ (4 * hD p q * hD r s - hD r p * hD s q - hD s p * hD r q) * eri r s p q = (4 * hD r s * hD p q - hD r p * hD s q - hD r q * hD s p) * eri r s p q -/ ring]
  --> ⊢ … = (∑ p ∈ range nh, ∑ q ∈ range nh, ∑ r ∈ range nh, ∑ s ∈ range nh, … * eri p q r s) / 2
  trans ∑ p∈range nh, ∑ q∈range nh, ∑ r∈range nh, ∑ s∈range nh, (2*(hD p q*hD r s)-hD p s*hD q r)*eri p q r s
  --> ⊢ … = ∑ p ∈ range nh, ∑ q ∈ range nh, ∑ r ∈ range nh, ∑ s ∈ range nh, (2 * (hD p q * hD r s) - hD p s * hD q r) * eri p q r s
  · simp only [hD,sum_mul_sum]; simp only [bf,mul_sum,sum_mul,←sum_sub_distrib,sum_comm (s:=range 15) (t:=range nh)]; sring
  --> ⊢ ∑ p ∈ range nh, ∑ q ∈ range nh, ∑ r ∈ range nh, ∑ s ∈ range nh, (2 * (hD p q * hD r s) - hD p s * hD q r) * eri p q r s = …
  rw [sum_div]; refine sc fun p => ?_; rw [sum_div]; refine sc fun q => ?_
  --> p q : ℕ  ⊢ … = (∑ r ∈ range nh, …) / 2
  rw [eq_div_iff two_ne_zero,mul_two]; nth_rw 1 [sum_comm]
  --> ⊢ ∑ y ∈ range nh, ∑ x ∈ range nh, (2 * (hD p q * hD x y) - hD p y * hD q x) * eri p q x y + … = ∑ r ∈ range nh, …
  simp only [←sum_add_distrib]; /-> ⊢ ∑ x ∈ range nh, ∑ x_1 ∈ range nh, ((2 * (hD p q * hD x_1 x) - hD p x * hD q x_1) * eri p q x_1 x + (2 * (hD p q * hD x x_1) - hD p x_1 * hD q x) * eri p q x x_1) = … -/ exact sc fun r => sc fun s => by rw [e2,e1,e2,Dc s r]; /-> r s : ℕ  ⊢ (2 * (hD p q * hD r s) - hD p r * hD q s) * eri p q r s + (2 * (hD p q * hD r s) - hD p s * hD q r) * eri p q r s = … -/ ring
end W
end
end
section
open MeasureTheory Finset Function Numerics
open Real (exp exp_pos exp_add exp_le_exp)
open scoped Real
set_option maxHeartbeats 1000000
noncomputable section
namespace W
lemma ba1 (p) : 0<ba p := ps0 _
lemma js1 (p) : 0<js p := ps0 _
lemma ls1 (p) : 0<ls p := ps0 _
lemma hh1 (p) : 0<hh p := ps0 _
lemma ds1 (p) : 0<ds p := mul_pos (ps0 _) (by split <;> simp)
def bg (p) := gs (ba p) (bz p)
def jg (p) := gs (js p) (jz p)
@[fun_prop] lemma dbg (p) : Dec (bg p) := dgs (ba1 p) _
@[fun_prop] lemma djg (p) : Dec (jg p) := dgs (js1 p) _
def ob' (c) := lc nb c bg
@[fun_prop] lemma dob (c) : Dec (ob' c) := by unfold ob' lc; /-> ⊢ Dec fun x => ∑ p ∈ range nb, c p * bg p x -/ fun_prop
def Vf := lc nF vf jg
def Zf := lc nJ zf jg
@[fun_prop] lemma dVf : Dec Vf := by unfold Vf lc; /-> ⊢ Dec fun x => ∑ p ∈ range nF, vf p * jg p x -/ fun_prop
@[fun_prop] lemma dZf : Dec Zf := by unfold Zf lc; /-> ⊢ Dec fun x => ∑ p ∈ range nJ, zf p * jg p x -/ fun_prop
abbrev IX := Σ _:ℕ, ℕ×ℕ×ℕ
def LI (n:ℕ) (d:ℕ→ℕ→ℕ) : Finset IX := (range n).sigma fun B => range (d B 0)×ˢ(range (d B 1)×ˢrange (d B 2))
lemma sLI (n d) (f:IX→ℝ) : ∑ t∈LI n d, f t=∑ B∈range n, ∑ i∈range (d B 0), ∑ j∈range (d B 1), ∑ l∈range (d B 2), f ⟨B,i,j,l⟩ := by simp only [LI,sum_sigma,sum_product]
def DK := (LI (nB+nB) dn).disjSum (range nJ)
def Dc : IX⊕ℕ→ℝ := Sum.elim (fun t => dc t.1 t.2.1 t.2.2.1 t.2.2.2) jc
def Ds : IX⊕ℕ→ℝ := Sum.elim (fun t => ds t.1) js
def Dz : IX⊕ℕ→ℕ→ℝ := Sum.elim (fun t k => dz t.1 k (sel k t.2.1 t.2.2.1 t.2.2.2)) jz
lemma Ds1 (t) : 0<Ds t := by cases t; /-> val✝ : IX  ⊢ 0 < Ds (Sum.inl val✝) -/ exacts [ds1 _,js1 _]
def Df (x) := ∑ t∈DK, Dc t*gs (Ds t) (Dz t) x
@[fun_prop] lemma dDf : Dec Df := Dec.sum _ fun t => (dgs (Ds1 t) _).cm _
@[simp] lemma sel0 (i j l) : sel 0 i j l=i := rfl
@[simp] lemma sel1 (i j l) : sel 1 i j l=j := rfl
@[simp] lemma sel2 (i j l) : sel 2 i j l=l := rfl
lemma sr {n} {f g:ℕ→ℝ} (h:∀ i<n, f i=g i) : ∑ i∈range n, f i=∑ i∈range n, g i := sum_congr rfl fun i o => h i (mem_range.1 o)
lemma sl {n} {f g:ℕ→ℝ} (h:∀ i<n, f i ≤ g i) : ∑ i∈range n, f i ≤ ∑ i∈range n, g i := sum_le_sum fun i o => h i (mem_range.1 o)
lemma sDK (c:ℝ→ℝ) (f:ℕ→ℝ→ℝ→ℝ) : ∑ t∈DK, c (Dc t)*(f 0 (Ds t) (Dz t 0)*f 1 (Ds t) (Dz t 1)*f 2 (Ds t) (Dz t 2))=
    ∑ B∈range (nB+nB), ∑ i∈range (dn B 0), f 0 (ds B) (dz B 0 i)*∑ j∈range (dn B 1), f 1 (ds B) (dz B 1 j)*∑ l∈range (dn B 2), c (dc B i j l)*f 2 (ds B) (dz B 2 l)+∑ j∈range nJ, c (jc j)*(f 0 (js j) (jz j 0)*f 1 (js j) (jz j 1)*f 2 (js j) (jz j 2)) := by
  simp only [DK,sum_disjSum,sLI,Dc,Ds,Dz,Sum.elim_inl,Sum.elim_inr,sel0,sel1,sel2,mul_sum,add_left_inj]; /-> ⊢ ∑ x ∈ range (nB + nB), ∑ x_1 ∈ range (dn x 0), ∑ x_2 ∈ range (dn x 1), ∑ x_3 ∈ range (dn x 2), c (dc x x_1 x_2 x_3) * (f 0 (ds x) (dz x 0 x_1) * f 1 (ds x) (dz x 1 x_2) * f 2 (ds x) (dz x 2 x_3)) = ∑ x ∈ range (nB + nB), ∑ x_1 ∈ range (dn x 0), ∑ x_2 ∈ range (dn x 1), ∑ i ∈ range (dn x 2), f 0 (ds x) (dz x 0 x_1) * (f 1 (ds x) (dz x 1 x_2) * (c (dc x x_1 x_2 i) * f 2 (ds x) (dz x 2 i))) -/ sring
lemma ext1 {ι:Type} (K:Finset ι) (c s:ι→ℝ) (z:ι→ℕ→ℝ) (p:∀ t, 0<s t) {x:Space} {a:Fin 3} (h:2048 ≤ |x a|) :
    |∑ t∈K, c t*gs (s t) (z t) x| ≤ ∑ t∈K, |c t| *(gx a 0 (s t) (z t 0)*gx a 1 (s t) (z t 1)*gx a 2 (s t) (z t 2)) := by
  refine (abs_sum_le_sum_abs _ _).trans (sum_le_sum fun t _ => ?_)
  --> t : ι;  x✝ : t ∈ K  ⊢ |c t * gs (s t) (z t) x| ≤ …
  rw [abs_mul,abs_of_pos (gs0 ..),gse]
  --> ⊢ |c t| * (g1 (s t) (z t 0) (x.ofLp 0) * g1 (s t) (z t 1) (x.ofLp 1) * g1 (s t) (z t 2) (x.ofLp 2)) ≤ …
  refine mul_le_mul_of_nonneg_left ?_ (abs_nonneg _)
  --> ⊢ … * g1 (s t) (z t 2) (x.ofLp 2) ≤ … * gx (↑a) 2 (s t) (z t 2)
  have e (k:Fin 3) : g1 (s t) (z t k) (x k) ≤ gx a k (s t) (z t k) := by
    unfold gx g1; simp only [s2]; split_ifs with o
    --> o : ↑k = ↑a  ⊢ rexp (-s t * (x.ofLp k - z t ↑k) ^ 2) ≤ rexp (-s t * max 0 (2048 - |z t ↑k|) ^ 2)
    · obtain rfl := Fin.ext o
      --> h : 2048 ≤ |x.ofLp k|;  o : ↑k = ↑k
      have : max 0 (2048-|z t k|)^2 ≤ (x k-z t k)^2 := by rw [←sq_abs (x k-_)]; /-> ⊢ max 0 (2048 - |z t ↑k|) ^ 2 ≤ |x.ofLp k - z t ↑k| ^ 2 -/ apply sq_le_sq' <;> grind
      exact exp_le_exp.2 (by nlinarith [p t])
    --> o : ¬↑k = ↑a  ⊢ rexp (-s t * (x.ofLp k - z t ↑k) ^ 2) ≤ 1
    · simp; /-> ⊢ 0 ≤ s t * (x.ofLp k - z t ↑k) ^ 2 -/ exact mul_nonneg (p t).le (sq_nonneg _)
  simpa [Fin.prod_univ_three] using prod_le_prod (s:=univ) (fun k _ => g10 ..) fun k _ => e k
lemma pbf {n M} (h:psd n M) (c) : 0 ≤ bf n M c c := by simpa only [bf,mul_sum,mul_assoc] using h c
lemma bfa (n) (M N:ℕ→ℕ→ℝ) (c d) : bf n (fun p q => M p q+N p q) c d=bf n M c d+bf n N c d := by simp only [bf,add_mul,mul_add,sum_add_distrib]
lemma bfs (n) (M N:ℕ→ℕ→ℝ) (c d) : bf n (fun p q => M p q-N p q) c d=bf n M c d-bf n N c d := by simp only [bf,sub_mul,mul_sub,sum_sub_distrib]
lemma bfm (n) (M:ℕ→ℕ→ℝ) (t:ℝ) (c d) : bf n (fun p q => t*M p q) c d=t*bf n M c d := by simp only [bf,mul_sum]; /-> ⊢ ∑ x ∈ range n, ∑ i ∈ range n, c x * (t * M x i * d i) = ∑ x ∈ range n, ∑ i ∈ range n, t * (c x * (M x i * d i)) -/ sring
lemma bfu (n m) (M:ℕ→ℕ→ℕ→ℝ) (c d) : bf n (fun p q => ∑ r∈range m, M r p q) c d=∑ r∈range m, bf n (M r) c d := by simp only [bf,mul_sum,sum_mul,sum_comm (s:=range m) (t:=range n)]
lemma bfr (n) (v c:ℕ→ℝ) : bf n (fun p q => v p*v q) c c=(∑ p∈range n, c p*v p)^2 := by rw [pow_two,sum_mul_sum]; simp only [bf,mul_sum]; /-> ⊢ ∑ x ∈ range n, ∑ i ∈ range n, c x * (v x * v i * c i) = ∑ i ∈ range n, ∑ j ∈ range n, c i * v i * (c j * v j) -/ sring
lemma bfd (n) (v c:ℕ→ℝ) : bf n (fun p q => if p=q then v p else 0) c c=∑ p∈range n, v p*c p^2 := sr fun p h => by simp [h]; ring
lemma bfi (n) (c:ℕ→ℝ) : bf n (fun p q => ((if p=q then 1 else 0:ℕ):ℝ)) c c=∑ p∈range n, c p^2 := by simpa using bfd n 1 c
lemma bmul (p q x) : bg p x*bg q x=pk p q*gs (pp p q) (pc p q) x := gmul (add_pos (ba1 p) (ba1 q)) ..
lemma pp1 (p q) : 0<pp p q := add_pos (ba1 p) (ba1 q)
lemma iSm (p q) : HI (fun x => bg p x*bg q x) (Sm p q) := iS (ba1 p) (ba1 q) _ _
def BW (t x) := ∑ b∈range nL, bw t b*ind (lo b) (hh b) x
lemma iBW (t) (f:Space→ℝ) (c:Continuous f) : HI (fun x => BW t x*f x) (∑ b∈range nL, bw t b*(hh b^3*av (lo b) (hh b) f)) :=
  (HI.sum _ fun b => (avi _ (hh1 b) c).cm _).of (fun x => by simp only [BW,sum_mul,mul_assoc]) rfl
lemma symx {V:Space→ℝ} {M:ℕ→ℕ→ℝ} (h:∀ p q, q ≤ p → HI (fun x => V x*(bg p x*bg q x)) (M p q)) (p q) : HI (fun x => V x*(bg p x*bg q x)) (M (max p q) (min p q)) := by
  rcases le_total p q with o|o
  --> o : p ≤ q
  · simpa [o,mul_comm (bg p _)] using h _ _ o
  --> o : q ≤ p
  · simpa [o] using h _ _ o
variable (F:Facts)
include F
lemma ibx (t p q) : HI (fun x => BW t x*(bg p x*bg q x)) (Sm p q*bxs t (pp p q) (pc p q 0) (pc p q 1) (pc p q 2)) := by
  refine ((iBW t _ (cgs (pp p q) (pc p q))).cm (pk p q)).of (fun x => by rw [bmul]; ring) ?_
  --> ⊢ Sm p q * … = pk p q * ∑ b ∈ range nL, bw t b * (hh b ^ 3 * av (lo b) (hh b) (gs (pp p q) (pc p q)))
  simp only [bxs,sum_div,mul_sum,avg _ _ (pp1 p q)]
  refine sr fun b o => ?_
  --> b : ℕ;  o : b < nL  ⊢ (long)
  simp [F.f11 b o,bxg,Sm]; ring
lemma Dbox {b} (o:b<nL) {x:Space} (h:∀ k:Fin 3, x k∈Set.Icc (lo b k) (lo b k+hh b)) : |Df x| ≤ db b := by
  obtain ⟨n,d⟩ := F.f12 b o
  --> n : 0 < ns b;  d : dbad b = 0
  have C (a) : cur b a=_ := Eq.trans (by simp +contextual only [cur,curB,←mem_range,if_true]) (sDK abs (gc b a)).symm
  --> C : ∀ (a : ℕ), cur b a = ∑ t ∈ DK, |Dc t| * (gc b a 0 (Ds t) (Dz t 0) * gc b a 1 (Ds t) (Dz t 1) * gc b a 2 (Ds t) (Dz t 2))
  have N (i) (a:i<ns b+1) (j) (c:j<ns b+1) (l) (e:l<ns b+1) : |∑ t∈DK, Dc t*(g1 (Ds t) (Dz t 0) (lo b 0+hh b/ns b*i)*g1 (Ds t) (Dz t 1) (lo b 1+hh b/ns b*j)*g1 (Ds t) (Dz t 2) (lo b 2+hh b/ns b*l))| ≤ db b-(cur b 0+cur b 1+cur b 2)*(hh b/ns b)^2/8 := by
    simp only [dbad,sum_eq_zero_iff,ite_eq_left_iff,one_ne_zero,imp_false,not_not] at d
    have d := d l (mem_range.2 e) j (mem_range.2 c) i (mem_range.2 a)
    simp +contextual only [←mem_range,if_true,and_self] at d
    exact (congrArg abs (sDK id fun k s z => g1 s z (lo b k+hh b/ns b*sel k i j l))).trans_le d
  have mem (k i) (l:i<ns b+1) : lo b k+hh b/ns b*i∈Set.Icc (lo b k) (lo b k+hh b) := by
    have := hh1 b
    --> this : 0 < hh b
    have l := Nat.le_of_lt_succ l
    --> l : i ≤ ns b
    exact ⟨by simp; positivity,by grw [l]; /-> ⊢ lo b k + hh b / ↑(ns b) * ↑(ns b) ≤ lo b k + hh b -/ simp [n.ne']⟩
  have I (k k1 k2:ℕ) {y z w T} (p:y∈Set.Icc (lo b k1) (lo b k1+hh b)) (q:z∈Set.Icc (lo b k2) (lo b k2+hh b)) :=
    interg DK (fun t => Dc t*(g1 (Ds t) (Dz t k1) y*g1 (Ds t) (Dz t k2) z)) Ds (fun t => Dz t k) (fun t => |Dc t| *(gmax (Ds t) (Dz t k1) (lo b k1) (lo b k1+hh b)*gmax (Ds t) (Dz t k2) (lo b k2) (lo b k2+hh b))) Ds1 (a:=lo b k) (T:=T) (x:=w) (hh1 b) n fun t => by
      --> k k1 k2 : ℕ;  y z w T : ℝ;  p : y ∈ Set.Icc (lo b k1) (lo b k1 + hh b)
      --> q : z ∈ Set.Icc (lo b k2) (lo b k2 + hh b);  t : IX ⊕ ℕ
      --> ⊢ |Dc t * (g1 (Ds t) (Dz t k1) y * g1 (Ds t) (Dz t k2) z)| ≤ |Dc t| * (gmax (Ds t) (Dz t k1) (lo b k1) (lo b k1 + hh b) * gmax (Ds t) (Dz t k2) (lo b k2) (lo b k2 + hh b))
      simp only [abs_mul,abs_of_nonneg (g10 ..)]
      --> ⊢ |Dc t| * … ≤ …
      exact mul_le_mul_of_nonneg_left (mul_le_mul (gle (Ds1 t) p) (gle (Ds1 t) q) (g10 ..) (exp_pos _).le) (abs_nonneg _)
  have t {f g:IX⊕ℕ→ℝ} {T} (h:|∑ t∈DK, f t| ≤ T) (e:∀ t, g t=f t) : |∑ t∈DK, g t| ≤ T := by rwa [funext e]
  have := I 0 1 2 (h 1) (h 2) (fun i a => t (I 1 0 2 (mem 0 i a) (h 2) (fun j c => t (I 2 0 1 (mem 0 i a) (mem 1 j c) (fun l e => t (N i a j c l e) fun _ => by ring) (h 2)) fun _ => by ring) (h 1)) fun _ => by ring) (h 0)
  refine (t this fun _ => by rw [gse]; ring).trans (le_of_eq ?_)
  have z (a x y z u:ℝ) (e:a=x+y+z) : db b-a*u/8+x*u/8+y*u/8+z*u/8=db b := by rw [e]; /-> ⊢ db b - (x + y + z) * u / 8 + x * u / 8 + y * u / 8 + z * u / 8 = db b -/ ring
  apply z; simp only [C,←sum_add_distrib]; refine sc fun t => ?_
  --> t : IX ⊕ ℕ  ⊢ (long)
  simp [gc,g2]; ring
lemma tree {f:Space→ℝ} (c:Continuous f) : hh nL^3*av (lo nL) (hh nL) f=∑ b∈range nL, hh b^3*av (lo b) (hh b) f := by
  let I := fun b => hh b^3*av (lo b) (hh b) f
  have a : ∑ b∈range (nL+nT), I b=∑ t∈range nT, ∑ i∈range 2, ∑ j∈range 2, ∑ l∈range 2, I (kid t i j l)+I nL := by
    refine (sr fun b o => (by rw [Nat.cast_one,one_mul] : I b=(1:ℕ)*I b).trans (congrArg (fun n:ℕ => n*I b) (F.f9.2.2.2 b o).symm)).trans ?_
    --> ⊢ ∑ i ∈ range (nL + nT), ↑((∑ t ∈ range nT, ∑ i_1 ∈ range 2, ∑ j ∈ range 2, ∑ l ∈ range 2, if kid t i_1 j l = i then 1 else 0) + if nL = i then 1 else 0) * I i = …
    push_cast; simp only [add_mul,sum_mul,sum_add_distrib,sum_comm (s:=range (nL+nT)),boole_mul,sum_ite_eq]
    --> ⊢ ((∑ x ∈ range nT, ∑ x_1 ∈ range 2, ∑ x_2 ∈ range 2, ∑ x_3 ∈ range 2, if kid x x_1 x_2 x_3 ∈ range (nL + nT) then I (kid x x_1 x_2 x_3) else 0) + if nL ∈ range (nL + nT) then I nL else 0) = …
    congr 1
    --> ⊢ (∑ x ∈ range nT, ∑ x_1 ∈ range 2, ∑ x_2 ∈ range 2, ∑ x_3 ∈ range 2, if kid x x_1 x_2 x_3 ∈ range (nL + nT) then I (kid x x_1 x_2 x_3) else 0) = ∑ t ∈ range nT, ∑ i ∈ range 2, ∑ j ∈ range 2, ∑ l ∈ range 2, I (kid t i j l)
    · exact sr fun t a => sr fun i b => sr fun j c => sr fun l d => if_pos (mem_range.2 (F.f10 t a i b j c l d).1)
    --> ⊢ (if nL ∈ range (nL + nT) then I nL else 0) = I nL
    · simp [F.f9.1]
  rw [sum_range_add,sr (n:=nT) (g:=fun t => ∑ i∈range 2, ∑ j∈range 2, ∑ l∈range 2, I (kid t i j l))] at a
  --> a : ∑ x ∈ range nL, I x + ∑ i ∈ range nT, ∑ i_1 ∈ range 2, ∑ j ∈ range 2, ∑ l ∈ range 2, I (kid i i_1 j l) = …
  · change I nL=∑ b∈range nL, I b; linarith
  --> a : ∑ x ∈ range nL, I x + ∑ x ∈ range nT, I (nL + x) = …
  --> ⊢ ∀ i < nT, I (nL + i) = ∑ i_1 ∈ range 2, ∑ j ∈ range 2, ∑ l ∈ range 2, I (kid i i_1 j l)
  intro t a; simp only [I]; rw [avs _ (hh1 _) c 2 two_pos]; simp only [sum_div,mul_sum]
  --> t : ℕ;  a : t < nT
  --> ⊢ ∑ x ∈ range 2, ∑ x_1 ∈ range 2, ∑ i ∈ range 2, hh (nL + t) ^ 3 * (av (fun a => lo (nL + t) a + hh (nL + t) / ↑2 * ↑(sel a x x_1 i)) (hh (nL + t) / ↑2) f / ↑2 ^ 3) = ∑ x ∈ range 2, ∑ x_1 ∈ range 2, ∑ x_2 ∈ range 2, hh (kid t x x_1 x_2) ^ 3 * av (lo (kid t x x_1 x_2)) (hh (kid t x x_1 x_2)) f
  refine sr fun i b => sr fun j c => sr fun l d => ?_
  --> i : ℕ;  b : i < 2;  j : ℕ;  c : j < 2;  l : ℕ;  d : l < 2
  --> ⊢ hh (nL + t) ^ 3 * (av (fun a => lo (nL + t) a + hh (nL + t) / ↑2 * ↑(sel a i j l)) (hh (nL + t) / ↑2) f / ↑2 ^ 3) = hh (kid t i j l) ^ 3 * av (lo (kid t i j l)) (hh (kid t i j l)) f
  have e := F.f10 t a i b j c l d
  --> e : kid t i j l < nL + nT ∧ hh (kid t i j l) = hh (nL + t) / 2 ∧ lo (kid t i j l) 0 = lo (nL + t) 0 + hh (nL + t) / 2 * ↑i ∧ lo (kid t i j l) 1 = lo (nL + t) 1 + hh (nL + t) / 2 * ↑j ∧ lo (kid t i j l) 2 = lo (nL + t) 2 + hh (nL + t) / 2 * ↑l
  rw [avc (m:=lo (kid t i j l)) fun k o => by interval_cases k <;> simp [e],e.2.1]; push_cast; /-> ⊢ hh (nL + t) ^ 3 * (av (lo (kid t i j l)) (hh (nL + t) / 2) f / 2 ^ 3) = (hh (nL + t) / 2) ^ 3 * av (lo (kid t i j l)) (hh (nL + t) / 2) f -/ ring
lemma faces {f g} (G:Gr f g) : bf nL Km (fun b => av (lo b) (hh b) f) (fun b => av (lo b) (hh b) f) ≤ ∑ b∈range nL, hh b^3*(fb b*∑ k, av (lo b) (hh b) fun x => g k x^2) := by
  set m := fun b => av (lo b) (hh b) f
  --> ⊢ bf nL Km m m ≤ ∑ b ∈ range nL, hh b ^ 3 * (fb b * ∑ k, av (lo b) (hh b) fun x => g k x ^ 2)
  let A := fun (b k s:ℕ) => av (lo b) (hh b) fun x => f (fx (Fin.ofNat 3 k) (lo b k+hh b*s) x)
  let e := fun b k s => (A b k s-m b)^2
  have B0 (r b) (h:rb r≠b ∧ cnt b r=0) : Bv r b=0 := by simp [Bv,h]
  have K : bf nL Km m m=bf nL (fun b c => ∑ r∈range nR, ra r*re r/(ra r+re r)*(Bv r b*Bv r c)) m m := by
    refine sr fun b p => congrArg _ (sr fun c q => congrArg (·*_) ?_)
    --> b : ℕ;  p : b < nL;  c : ℕ;  q : c < nL
    --> ⊢ Km b c = (fun b c => ∑ r ∈ range nR, ra r * re r / (ra r + re r) * (Bv r b * Bv r c)) b c
    unfold Km; split
    --> h✝ : near b c = 1
    --> ⊢ (∑ r ∈ range nR, if rb r ≠ b ∧ cnt b r = 0 then 0 else …) = (fun b c => ∑ r ∈ range nR, ra r * re r / (ra r + re r) * (Bv r b * Bv r c)) b c
    · exact sc fun r => by split; simp [B0 r b ‹_›]; /-> r : ℕ;  h✝ : ¬(rb r ≠ b ∧ cnt b r = 0)  ⊢ ra r * re r / (ra r + re r) * (Bv r b * Bv r c) = ra r * re r / (ra r + re r) * (Bv r b * Bv r c) -/ rfl
    --> h✝ : ¬near b c = 1
    --> ⊢ 0 = (fun b c => ∑ r ∈ range nR, ra r * re r / (ra r + re r) * (Bv r b * Bv r c)) b c
    · refine (sum_eq_zero fun r o => ?_).symm
      --> r : ℕ;  o : r ∈ range nR  ⊢ ra r * re r / (ra r + re r) * (Bv r b * Bv r c) = 0
      rcases F.f16 b p r (mem_range.1 o) with h|h
      --> h : rb r ≠ b ∧ cnt b r = 0
      · simp [B0 r b h]
      --> h : ∀ c < nL, rb r ≠ c ∧ cn r c = 0 ∨ near b c = 1
      · simp [B0 r c ((h c q).resolve_right ‹_›)]
  rw [K]; simp only [bfu,bfm,bfr]
  --> ⊢ ∑ x ∈ range nR, ra x * re x / (ra x + re x) * (∑ p ∈ range nL, m p * Bv x p) ^ 2 ≤ …
  trans ∑ b∈range nL, ∑ k∈range 3, ∑ s∈range 2, 2*fb b*hh b*e b k s
  swap
  --> ⊢ ∑ b ∈ range nL, ∑ k ∈ range 3, ∑ s ∈ range 2, 2 * fb b * hh b * e b k s ≤ …
  · refine sl fun b o => ?_
    --> b : ℕ;  o : b < nL
    --> ⊢ ∑ k ∈ range 3, ∑ s ∈ range 2, 2 * fb b * hh b * e b k s ≤ hh b ^ 3 * (fb b * ∑ k, av (lo b) (hh b) fun x => g k x ^ 2)
    rw [sum_range,mul_sum,mul_sum]; refine sum_le_sum fun k _ => ?_
    --> k : Fin 3;  x✝ : k ∈ univ
    --> ⊢ ∑ s ∈ range 2, 2 * fb b * hh b * e b (↑k) s ≤ hh b ^ 3 * (fb b * av (lo b) (hh b) fun x => g k x ^ 2)
    have := mul_le_mul_of_nonneg_left (fac G (lo b) (hh b) k) (mul_nonneg (F.f13 b o).2.2.2.1 (hh1 b).le)
    --> this : fb b * hh b * (2 * ∑ s ∈ range 2, ((av (lo b) (hh b) fun x => f (fx k (lo b ↑k + hh b * ↑s) x)) - av (lo b) (hh b) f) ^ 2) ≤ fb b * hh b * (hh b ^ 2 * av (lo b) (hh b) fun x => g k x ^ 2)
    simp only [←mul_sum,e,A,m,Fin.ofNat_val_eq_self]; /-> ⊢ 2 * fb b * hh b * ∑ i ∈ range 2, ((av (lo b) (hh b) fun x => f (fx k (lo b ↑k + hh b * ↑i) x)) - av (lo b) (hh b) f) ^ 2 ≤ … -/ linarith
  --> ⊢ … ≤ ∑ b ∈ range nL, ∑ k ∈ range 3, ∑ s ∈ range 2, 2 * fb b * hh b * e b k s
  refine le_trans ?_ (sl fun b p => sl fun k q => sl fun s r => mul_le_mul_of_nonneg_right (F.f15 b p k q s r) (sq_nonneg _))
  --> ⊢ … ≤ ∑ i ∈ range nL, ∑ i_1 ∈ range 3, ∑ i_2 ∈ range 2, (∑ r ∈ range nR, if rk r = i_1 ∧ (rb r = i ∨ cnt i r ≠ 0) then (if rb r = i ∧ rs r = i_2 then ra r else 0) + if 1 - rs r = i_2 then re r * ↑(cnt i r) / 8 else 0 else 0) * e i i_1 i_2
  simp only [sum_mul,sum_comm (t:=range nR)]
  --> ⊢ … ≤ ∑ y ∈ range nR, ∑ x ∈ range nL, ∑ x_1 ∈ range 3, ∑ x_2 ∈ range 2, (if rk y = x_1 ∧ (rb y = x ∨ cnt x y ≠ 0) then (if rb y = x ∧ rs y = x_2 then ra y else 0) + if 1 - rs y = x_2 then re y * ↑(cnt x y) / 8 else 0 else 0) * e x x_1 x_2
  refine sl fun r o => ?_
  --> r : ℕ;  o : r < nR
  --> ⊢ ra r * re r / (ra r + re r) * (∑ p ∈ range nL, m p * Bv r p) ^ 2 ≤ ∑ x ∈ range nL, ∑ x_1 ∈ range 3, ∑ x_2 ∈ range 2, (if rk r = x_1 ∧ (rb r = x ∨ cnt x r ≠ 0) then (if rb r = x ∧ rs r = x_2 then ra r else 0) + if 1 - rs r = x_2 then re r * ↑(cnt x r) / 8 else 0 else 0) * e x x_1 x_2
  obtain ⟨h1,h2,h3,h4,h5,h6,h7⟩ := F.f14 r o
  --> h1 : rb r < nL;  h2 : rk r < 3;  h3 : rs r < 2;  h4 : 0 < ra r;  h5 : 0 < re r
  --> h6 : ∀ i < 2, ∀ j < 2, ∀ l < 2, rc r i j l < nL ∧ lo (rc r i j l) (rk r) + hh (rc r i j l) * ↑(1 - rs r) = lo (rb r) (rk r) + hh (rb r) * ↑(rs r)
  --> h7 : if rc r 0 0 0 = rc r 1 1 1 then ∀ i < 2, ∀ j < 2, ∀ l < 2, hh (rc r i j l) = hh (rb r) ∧ ∀ k < 3, k = rk r ∨ lo (rc r i j l) k = lo (rb r) k else ∀ i < 2, ∀ j < 2, ∀ l < 2, hh (rc r i j l) = hh (rb r) / 2 ∧ ∀ k < 3, k = rk r ∨ lo (rc r i j l) k = lo (rb r) k + hh (rb r) / 2 * ↑(sel k i j l)
  let M := fun v:ℕ→ℝ => (∑ i∈range 2, ∑ j∈range 2, ∑ l∈range 2, v (rc r i j l))/8
  have C (v:ℕ→ℝ) : ∑ b∈range nL, v b*(cnt b r/8)=M v := by
    simp only [cnt,cn,←mul_div_assoc,←sum_div]; push_cast
    --> ⊢ (∑ x ∈ range nL, v x * ∑ x_1 ∈ range 2, ∑ x_2 ∈ range 2, ∑ x_3 ∈ range 2, if rc r x_1 x_2 x_3 = x then 1 else 0) / 8 = M v
    simp only [mul_sum,sum_comm (s:=range nL),mul_boole,sum_ite_eq]
    --> ⊢ (∑ x ∈ range 2, ∑ x_1 ∈ range 2, ∑ x_2 ∈ range 2, if rc r x x_1 x_2 ∈ range nL then v (rc r x x_1 x_2) else 0) / 8 = M v
    exact congrArg (·/8) (sr fun i b => sr fun j c => sr fun l d => if_pos (mem_range.2 (h6 i b j c l d).1))
  have a : ∑ b∈range nL, m b*Bv r b=m (rb r)-M m := by simp [Bv,mul_sub,C,h1]
  have k3 : (Fin.ofNat 3 (rk r)).1=rk r := Nat.mod_eq_of_lt h2
  have b : A (rb r) (rk r) (rs r)=M fun b => A b (rk r) (1-rs r) := by
    split_ifs at h7
    --> h✝ : rc r 0 0 0 = rc r 1 1 1
    --> h7 : ∀ i < 2, ∀ j < 2, ∀ l < 2, hh (rc r i j l) = hh (rb r) ∧ ∀ k < 3, k = rk r ∨ lo (rc r i j l) k = lo (rb r) k
    · trans M fun _ => A (rb r) (rk r) (rs r)
      --> ⊢ A (rb r) (rk r) (rs r) = M fun x => A (rb r) (rk r) (rs r)
      · simp [M]; /-> ⊢ A (rb r) (rk r) (rs r) = 2 * (2 * (2 * A (rb r) (rk r) (rs r))) / 8 -/ ring
      --> ⊢ (M fun x => A (rb r) (rk r) (rs r)) = M fun b => A b (rk r) (1 - rs r)
      refine congrArg (·/8) (sr fun i b => sr fun j c => sr fun l d => ?_)
      --> i : ℕ;  b : i < 2;  j : ℕ;  c : j < 2;  l : ℕ;  d : l < 2
      --> ⊢ (fun x => A (rb r) (rk r) (rs r)) (rc r i j l) = (fun b => A b (rk r) (1 - rs r)) (rc r i j l)
      simp only [A]; rw [(h6 i b j c l d).2,(h7 i b j c l d).1]
      --> ⊢ (av (lo (rb r)) (hh (rb r)) fun x => f (fx (Fin.ofNat 3 (rk r)) (lo (rb r) (rk r) + hh (rb r) * ↑(rs r)) x)) = av (lo (rc r i j l)) (hh (rb r)) fun x => f (fx (Fin.ofNat 3 (rk r)) (lo (rb r) (rk r) + hh (rb r) * ↑(rs r)) x)
      exact (avf (k3.symm ▸ (h7 i b j c l d).2) ..).symm
    --> h✝ : ¬rc r 0 0 0 = rc r 1 1 1
    --> h7 : ∀ i < 2, ∀ j < 2, ∀ l < 2, hh (rc r i j l) = hh (rb r) / 2 ∧ ∀ k < 3, k = rk r ∨ lo (rc r i j l) k = lo (rb r) k + hh (rb r) / 2 * ↑(sel k i j l)
    · refine (avs _ (hh1 _) (G.1.1.comp (cfx _ _)) 2 two_pos).trans (congrArg₂ _ (sr fun i b => sr fun j c => sr fun l d => ?_) (by norm_num))
      --> i : ℕ;  b : i < 2;  j : ℕ;  c : j < 2;  l : ℕ;  d : l < 2
      --> ⊢ av (fun a => lo (rb r) a + hh (rb r) / ↑2 * ↑(sel a i j l)) (hh (rb r) / ↑2) (f ∘ fx (Fin.ofNat 3 (rk r)) (lo (rb r) (rk r) + hh (rb r) * ↑(rs r))) = (fun b => A b (rk r) (1 - rs r)) (rc r i j l)
      simp only [A]; rw [(h6 i b j c l d).2,(h7 i b j c l d).1]
      --> ⊢ … = av (lo (rc r i j l)) (hh (rb r) / 2) fun x => f (fx (Fin.ofNat 3 (rk r)) (lo (rb r) (rk r) + hh (rb r) * ↑(rs r)) x)
      exact (avf (k3.symm ▸ (h7 i b j c l d).2) ..).symm
  have J (u v:ℕ→ℝ) : (M u-M v)^2 ≤ M fun b => (u b-v b)^2 := by
    have := sq_sum_le_card_mul_sum_sq (s:=range 2×ˢ(range 2×ˢrange 2)) (f:=fun t => u (rc r t.1 t.2.1 t.2.2)-v (rc r t.1 t.2.1 t.2.2))
    --> this : (∑ i ∈ range 2 ×ˢ range 2 ×ˢ range 2, (u (rc r i.1 i.2.1 i.2.2) - v (rc r i.1 i.2.1 i.2.2))) ^ 2 ≤ ↑(#(range 2 ×ˢ range 2 ×ˢ range 2)) * ∑ i ∈ range 2 ×ˢ range 2 ×ˢ range 2, (u (rc r i.1 i.2.1 i.2.2) - v (rc r i.1 i.2.1 i.2.2)) ^ 2
    simp only [sum_product,sum_sub_distrib,card_product,card_range] at this
    --> this : (∑ x ∈ range 2, ∑ x_1 ∈ range 2, ∑ x_2 ∈ range 2, u (rc r x x_1 x_2) - ∑ x ∈ range 2, ∑ x_1 ∈ range 2, ∑ x_2 ∈ range 2, v (rc r x x_1 x_2)) ^ 2 ≤ ↑(2 * (2 * 2)) * ∑ x ∈ range 2, ∑ x_1 ∈ range 2, ∑ x_2 ∈ range 2, (u (rc r x x_1 x_2) - v (rc r x x_1 x_2)) ^ 2
    push_cast at this; simp only [M]; linarith
  trans ra r*e (rb r) (rk r) (rs r)+re r*M fun b => e b (rk r) (1-rs r)
  --> ⊢ … ≤ ra r * e (rb r) (rk r) (rs r) + re r * M fun b => e b (rk r) (1 - rs r)
  · simp only [e]; refine le_trans ?_ (add_le_add le_rfl (mul_le_mul_of_nonneg_left (J (fun b => A b (rk r) (1-rs r)) m) h5.le)); rw [a,←b,div_mul_eq_mul_div,div_le_iff₀ (by positivity)]
    --> ⊢ ra r * re r * (m (rb r) - M m) ^ 2 ≤ (ra r * (A (rb r) (rk r) (rs r) - m (rb r)) ^ 2 + re r * (A (rb r) (rk r) (rs r) - M m) ^ 2) * (ra r + re r)
    linarith [sq_nonneg (ra r*(A (rb r) (rk r) (rs r)-m (rb r))+re r*(A (rb r) (rk r) (rs r)-M m))]
  --> ⊢ (ra r * e (rb r) (rk r) (rs r) + re r * M fun b => e b (rk r) (1 - rs r)) ≤ …
  rw [←C fun b => e b (rk r) (1-rs r),mul_sum,show ra r*e (rb r) (rk r) (rs r)=∑ b∈range nL, if rb r=b then ra r*e b (rk r) (rs r) else 0 by simp [h1],←sum_add_distrib]
  --> ⊢ ∑ x ∈ range nL, ((if rb r = x then ra r * e x (rk r) (rs r) else 0) + re r * (e x (rk r) (1 - rs r) * (↑(cnt x r) / 8))) ≤ …
  refine sl fun b _ => le_of_eq ?_
  --> b : ℕ;  x✝ : b < nL
  --> ⊢ (if rb r = b then ra r * e b (rk r) (rs r) else 0) + re r * (e b (rk r) (1 - rs r) * (↑(cnt b r) / 8)) = ∑ x ∈ range 3, ∑ x_1 ∈ range 2, (if rk r = x ∧ (rb r = b ∨ cnt b r ≠ 0) then (if rb r = b ∧ rs r = x_1 then ra r else 0) + if 1 - rs r = x_1 then re r * ↑(cnt b r) / 8 else 0 else 0) * e b x x_1
  rw [sum_eq_single_of_mem (rk r) (mem_range.2 h2) fun k _ n => by simp [n.symm]]
  --> ⊢ … = ∑ x ∈ range 2, (if rk r = rk r ∧ (rb r = b ∨ cnt b r ≠ 0) then (if rb r = b ∧ rs r = x then ra r else 0) + if 1 - rs r = x then re r * ↑(cnt b r) / 8 else 0 else 0) * e b (rk r) x
  have h8 : 1-rs r<2 := by omega
  by_cases x:rb r=b <;> by_cases y:cnt b r=0 <;> simp [x,y,add_mul,sum_add_distrib,h3,h8,e] <;> ring
omit F in
lemma Dcs {D d w:ℝ} (h:|D| ≤ d) (p:0<w) (u f:ℝ) : 0 ≤ (D+d+w)*f^2+2*(D*(u*f))+d^2/w*u^2 := by
  have a : D^2 ≤ d^2 := sq_le_sq' (abs_le.1 h).1 (abs_le.1 h).2
  have b : 0 ≤ D+d := by linarith [(abs_le.1 h).1]
  grw [←a]; /-> ⊢ 0 ≤ (D + d + w) * f ^ 2 + 2 * (D * (u * f)) + D ^ 2 / w * u ^ 2 -/ refine (by positivity : 0 ≤ (D+d)*f^2+(D*u+w*f)^2/w).trans_eq (by field_simp; /-> ⊢ (D + d) * f ^ 2 * w + (D * u + f * w) ^ 2 = f * w * (f * (D + d + w) + D * u * 2) + D ^ 2 * u ^ 2 -/ ring)
lemma count {f g u} (G:Gr f g) (du:Dec u) (O:∀ a<nM, HI (fun x => ob' (ze a) x*f x) 0) :
    ∃ v≥0, HI (fun x => kT*∑ k, g k x^2+(Vf x+Df x-mu1)*f x^2+2*(Df x*(u x*f x))+(1+BW 1 x)*u x^2) v := by
  let m := fun b => av (lo b) (hh b) f
  let z := vm nL m zb
  let Z := ob' (vm nM z ze)
  have dZ : Dec Z := dob _
  have df := G.1
  --> df : Dec f
  have dg := G.2.1
  --> dg : ∀ (k : Fin 3), Dec (g k)
  have cf := df.1; have cu := du.1; have cZ := dZ.1; have cV := dVf.1; have cg := fun k => (dg k).1
  --> cf : Continuous f;  cu : Continuous u;  cZ : Continuous Z;  cV : Continuous Vf
  --> cg : ∀ (k : Fin 3), Continuous (g k)
  let P := fun x => kT*∑ k, g k x^2+(Vf x*f x^2+Df x*f x^2-mu1*f x^2)+2*(Df x*(u x*f x))+u x^2+2*(Z x*f x)+100*Z x^2
  have dP : Dec P := by simp only [P]; /-> ⊢ Dec fun x => kT * ∑ k, g k x ^ 2 + (Vf x * f x ^ 2 + Df x * f x ^ 2 - mu1 * f x ^ 2) + 2 * (Df x * (u x * f x)) + u x ^ 2 + 2 * (Z x * f x) + 100 * Z x ^ 2 -/ fun_prop
  have h1 := (avi (lo nL) (hh1 nL) dP.1).le (hs P) fun x => by
    --> x : Space  ⊢ ind (lo nL) (hh nL) x * P x ≤ P x
    simp only [ind,in1,prod_boole]; split_ifs with h
    --> h : ∀ i ∈ univ, lo nL ↑i ≤ x.ofLp i ∧ x.ofLp i < lo nL ↑i + hh nL  ⊢ 1 * P x ≤ P x
    · simp
    --> h : ¬∀ i ∈ univ, lo nL ↑i ≤ x.ofLp i ∧ x.ofLp i < lo nL ↑i + hh nL  ⊢ 0 * P x ≤ P x
    simp only [mem_univ,true_imp_iff,not_forall] at h
    --> h : ∃ x_1, ¬(lo nL ↑x_1 ≤ x.ofLp x_1 ∧ x.ofLp x_1 < lo nL ↑x_1 + hh nL)
    obtain ⟨a,h⟩ := h
    --> a : Fin 3;  h : ¬(lo nL ↑a ≤ x.ofLp a ∧ x.ofLp a < lo nL ↑a + hh nL)
    rw [F.f9.2.1,F.f9.2.2.1 a a.2] at h
    --> h : ¬(-2048 ≤ x.ofLp a ∧ x.ofLp a < -2048 + 4096)
    have h : 2048 ≤ |x a| := by grind
    have d : |Df x| ≤ dx a := (ext1 DK Dc Ds Dz Ds1 h).trans_eq (sDK abs (gx a))
    have v : |Vf x| ≤ _ := ext1 (range nF) vf js jz js1 h
    --> v : |Vf x| ≤ ∑ t ∈ range nF, |vf t| * (gx (↑a) 0 (js t) (jz t 0) * gx (↑a) 1 (js t) (jz t 1) * gx (↑a) 2 (js t) (jz t 2))
    have e : 0 ≤ Vf x+Df x-mu1-Df x^2-1/100 := by linarith [F.f8.2 a a.2,(abs_le.1 d).1,(abs_le.1 v).1,sq_le_sq' (abs_le.1 d).1 (abs_le.1 d).2]
    have := F.f8.1
    --> this : 0 ≤ kT
    have : 0 ≤ kT*∑ k, g k x^2+(Df x*f x+u x)^2+(10*Z x+f x/10)^2 := by positivity
    simp only [P]; /-> ⊢ 0 * (kT * ∑ k, g k x ^ 2 + (Vf x * f x ^ 2 + Df x * f x ^ 2 - mu1 * f x ^ 2) + 2 * (Df x * (u x * f x)) + u x ^ 2 + 2 * (Z x * f x) + 100 * Z x ^ 2) ≤ kT * ∑ k, g k x ^ 2 + (Vf x * f x ^ 2 + Df x * f x ^ 2 - mu1 * f x ^ 2) + 2 * (Df x * (u x * f x)) + u x ^ 2 + 2 * (Z x * f x) + 100 * Z x ^ 2 -/ linarith [mul_nonneg e (sq_nonneg (f x))]
  --> h1 : hh nL ^ 3 * av (lo nL) (hh nL) P ≤ ∫ (x : Space), P x
  rw [tree F dP.1] at h1
  --> h1 : ∑ b ∈ range nL, hh b ^ 3 * av (lo b) (hh b) P ≤ ∫ (x : Space), P x
  have Zb (b) : ∑ a∈range nM, z a*zb b a=hh b^3*av (lo b) (hh b) Z :=
    (HI.sum (range nM) fun a => (HI.sum (range nb) fun p => ((avi (lo b) (hh1 b) (cgs (ba p) (bz p))).of (fun _ => rfl) (avg _ _ (ba1 p) _).symm).cm (ze a p)).cm (z a)).eq (avi _ (hh1 b) cZ) fun x => by
      --> b : ℕ;  x : Space
      --> ⊢ ∑ i ∈ range nM, z i * ∑ i_1 ∈ range nb, ze i i_1 * (ind (lo b) (hh b) x * gs (ba i_1) (bz i_1) x) = ind (lo b) (hh b) x * Z x
      simp only [Z,ob',lcv]; simp only [lc,mul_sum,bg]; /-> ⊢ ∑ x_1 ∈ range nM, ∑ i ∈ range nb, z x_1 * (ze x_1 i * (ind (lo b) (hh b) x * gs (ba i) (bz i) x)) = ∑ x_1 ∈ range nM, ∑ i ∈ range nb, ind (lo b) (hh b) x * (z x_1 * (ze x_1 i * gs (ba i) (bz i) x)) -/ sring
  have h2 : ∑ b∈range nL, (hh b^3*(fb b*∑ k, av (lo b) (hh b) fun x => g k x^2)-hh b^3*Ab b*m b^2+2*(m b*∑ a∈range nM, z a*zb b a)+1/(hh b^3*C1 b)*(∑ a∈range nM, z a*zb b a)^2) ≤
      ∑ b∈range nL, (hh b^3*av (lo b) (hh b) P+bw 1 b*(hh b^3*av (lo b) (hh b) fun x => u x^2)+bw 0 b*(hh b^3*av (lo b) (hh b) fun x => Z x^2)) := by
    refine sl fun b o => ?_
    --> b : ℕ;  o : b < nL
    --> ⊢ hh b ^ 3 * (fb b * ∑ k, av (lo b) (hh b) fun x => g k x ^ 2) - hh b ^ 3 * Numerics.Ab b * m b ^ 2 + 2 * (m b * ∑ a ∈ range nM, z a * zb b a) + 1 / (hh b ^ 3 * C1 b) * (∑ a ∈ range nM, z a * zb b a) ^ 2 ≤ hh b ^ 3 * av (lo b) (hh b) P + bw 1 b * (hh b ^ 3 * av (lo b) (hh b) fun x => u x ^ 2) + bw 0 b * (hh b ^ 3 * av (lo b) (hh b) fun x => Z x ^ 2)
    obtain ⟨w0,c0,c1,_,c2⟩ := F.f13 b o
    --> w0 : 0 < wb b;  c0 : 0 < C1 b;  c1 : 0 ≤ Cb b + C1 b;  left✝ : 0 ≤ fb b
    --> c2 : ∀ x < 6, ∀ y < 6, ∀ z < 6, UU b x y z < Cb b
    have h0 := hh1 b
    --> h0 : 0 < hh b
    let Y := fun x => (Vf x-mu1-db b-wb b)*f x^2+2*bb b*m b*(f x-m b)+Cb b*(f x-m b)^2
    have cY : Continuous Y := by fun_prop
    have y : -m b^2*Ab b ≤ av (lo b) (hh b) Y := by
      rw [avs _ h0 cY 6 (by simp),Numerics.Ab,←mul_div_assoc]; simp only [mul_sum]; push_cast; rw [show (6:ℝ)^3=216 by norm_num]
      --> ⊢ (∑ x ∈ range 6, ∑ x_1 ∈ range 6, ∑ i ∈ range 6, -m b ^ 2 * (UU b x x_1 i + (UU b x x_1 i - bb b) ^ 2 / (Cb b - UU b x x_1 i))) / 216 ≤ (∑ x ∈ range 6, ∑ x_1 ∈ range 6, ∑ x_2 ∈ range 6, av (fun a => lo b a + hh b / 6 * ↑(sel a x x_1 x_2)) (hh b / 6) Y) / 216
      refine div_le_div_of_nonneg_right (sl fun i p => sl fun j q => sl fun l r => (hqc _).le (hav _ _ Y cY) fun t => ?_) (by simp)
      --> i : ℕ;  p : i < 6;  j : ℕ;  q : j < 6;  l : ℕ;  r : l < 6;  t : Q
      --> ⊢ -m b ^ 2 * (UU b i j l + (UU b i j l - bb b) ^ 2 / (Cb b - UU b i j l)) ≤ Y (cp (fun a => lo b a + hh b / 6 * ↑(sel a i j l)) (hh b / 6) t)
      have h := cpm (fun a => lo b a+hh b/6*sel a i j l) (h:=hh b/6) (by positivity) t
      --> h : ∀ (k : Fin 3), (cp (fun a => lo b a + hh b / 6 * ↑(sel a i j l)) (hh b / 6) t).ofLp k ∈ Set.Icc (lo b ↑k + hh b / 6 * ↑(sel (↑k) i j l)) (lo b ↑k + hh b / 6 * ↑(sel (↑k) i j l) + hh b / 6)
      generalize cp _ _ t=x at *
      --> x : Space;  h : ∀ (k : Fin 3), x.ofLp k ∈ …
      --> ⊢ -m b ^ 2 * (UU b i j l + (UU b i j l - bb b) ^ 2 / (Cb b - UU b i j l)) ≤ Y x
      have v : 0 ≤ UU b i j l+(Vf x-mu1-db b-wb b) := by
        suffices ∑ n∈range nF, vf n*(gl b 0 i n*gl b 1 j n*gl b 2 l n) ≤ Vf x by unfold UU; /-> this : ∑ n ∈ range nF, vf n * (gl b 0 i n * gl b 1 j n * gl b 2 l n) ≤ Vf x  ⊢ 0 ≤ mu1 + db b + wb b - ∑ j_1 ∈ range nF, vf j_1 * (gl b 0 i j_1 * gl b 1 j j_1 * gl b 2 l j_1) + (Vf x - mu1 - db b - wb b) -/ linarith
        refine sl fun n _ => ?_
        --> n : ℕ;  x✝ : n < nF  ⊢ vf n * (gl b 0 i n * gl b 1 j n * gl b 2 l n) ≤ vf n * jg n x
        rw [jg,gse]; unfold gl; split_ifs with s
        --> s : 0 < vf n
        --> ⊢ vf n * (gmin (js n) (jz n 0) (lo b 0 + hh b / 6 * ↑i) (lo b 0 + hh b / 6 * ↑i + hh b / 6) * gmin (js n) (jz n 1) (lo b 1 + hh b / 6 * ↑j) (lo b 1 + hh b / 6 * ↑j + hh b / 6) * gmin (js n) (jz n 2) (lo b 2 + hh b / 6 * ↑l) (lo b 2 + hh b / 6 * ↑l + hh b / 6)) ≤ vf n * (g1 (js n) (jz n 0) (x.ofLp 0) * g1 (js n) (jz n 1) (x.ofLp 1) * g1 (js n) (jz n 2) (x.ofLp 2))
        · exact mul_le_mul_of_nonneg_left (by simpa [Fin.prod_univ_three] using prod_le_prod (s:=univ) (fun k _ => by exact (exp_pos _).le) fun k _ => leg (z:=jz n (k:Fin 3)) (js1 n) (h k)) s.le
        --> s : ¬0 < vf n
        --> ⊢ vf n * (gmax (js n) (jz n 0) (lo b 0 + hh b / 6 * ↑i) (lo b 0 + hh b / 6 * ↑i + hh b / 6) * gmax (js n) (jz n 1) (lo b 1 + hh b / 6 * ↑j) (lo b 1 + hh b / 6 * ↑j + hh b / 6) * gmax (js n) (jz n 2) (lo b 2 + hh b / 6 * ↑l) (lo b 2 + hh b / 6 * ↑l + hh b / 6)) ≤ vf n * (g1 (js n) (jz n 0) (x.ofLp 0) * g1 (js n) (jz n 1) (x.ofLp 1) * g1 (js n) (jz n 2) (x.ofLp 2))
        · exact mul_le_mul_of_nonpos_left (by simpa [Fin.prod_univ_three] using prod_le_prod (s:=univ) (fun k _ => by exact (exp_pos _).le) fun k _ => gle (z:=jz n (k:Fin 3)) (js1 n) (h k)) (not_lt.1 s)
      have c := sub_pos.2 (c2 i p j q l r)
      --> c : 0 < Cb b - UU b i j l
      generalize UU b i j l=U at *
      --> U : ℝ;  v : 0 ≤ U + (Vf x - mu1 - db b - wb b);  c : 0 < Cb b - U
      --> ⊢ -m b ^ 2 * (U + (U - bb b) ^ 2 / (Cb b - U)) ≤ Y x
      rw [←sub_nonneg]
      --> ⊢ 0 ≤ Y x - -m b ^ 2 * (U + (U - bb b) ^ 2 / (Cb b - U))
      refine (add_nonneg (mul_nonneg v (sq_nonneg (f x))) (div_nonneg (sq_nonneg ((Cb b-U)*(f x-m b)-(U-bb b)*m b)) c.le)).trans_eq ?_
      --> ⊢ (U + (Vf x - mu1 - db b - wb b)) * f x ^ 2 + ((Cb b - U) * (f x - m b) - (U - bb b) * m b) ^ 2 / (Cb b - U) = …
      simp only [Y]; field_simp; /-> ⊢ … * (Cb b - U) + ((Cb b - U) * (f x - m b) - m b * (U - bb b)) ^ 2 = (Cb b - U) * ((Vf x - mu1 - db b - wb b) * f x ^ 2 + m b * (f x - m b) * bb b * 2 + Cb b * (f x - m b) ^ 2) - -(m b ^ 2 * (U * (Cb b - U) + (U - bb b) ^ 2)) -/ ring
    have A := fun f c => hav (lo b) (hh b) f c
    --> A : ∀ (f : Space → ℝ), Continuous f → HI (fun t => f (cp (lo b) (hh b) t)) (av (lo b) (hh b) f)
    rw [Zb]
    --> ⊢ … + 2 * (m b * (hh b ^ 3 * av (lo b) (hh b) Z)) + 1 / (hh b ^ 3 * C1 b) * (hh b ^ 3 * av (lo b) (hh b) Z) ^ 2 ≤ …
    have AZ := A Z cZ
    --> AZ : HI (fun t => Z (cp (lo b) (hh b) t)) (av (lo b) (hh b) Z)
    generalize av (lo b) (hh b) Z=n at *
    --> n : ℝ;  AZ : HI (fun t => Z (cp (lo b) (hh b) t)) n
    --> ⊢ … + 2 * (m b * (hh b ^ 3 * n)) + 1 / (hh b ^ 3 * C1 b) * (hh b ^ 3 * n) ^ 2 ≤ …
    have p := mul_le_mul_of_nonneg_left (poi G (lo b) (hh b)) c1
    --> p : (Cb b + C1 b) * ((av (lo b) (hh b) fun x => f x ^ 2) - av (lo b) (hh b) f ^ 2) ≤ (Cb b + C1 b) * (hh b ^ 2 / 9.79 * ∑ k, av (lo b) (hh b) fun x => g k x ^ 2)
    have := ((((((A Y cY).add ((HI.sum univ fun k => hav (lo b) (hh b) fun x => g k x^2).cm kT)).sub ((hav (lo b) (hh b) fun x => f x^2).cm (Cb b+C1 b))).add ((A f cf).cm (2*(Cb b+C1 b-bb b)*m b+2*n))).add (AZ.cm (2*m b+2*n/C1 b))).add (hqc ((2*bb b-Cb b-C1 b)*m b^2-2*n*m b-n^2/C1 b))).le
      (((A P dP.1).add ((hav (lo b) (hh b) fun x => u x^2).cm (bw 1 b))).add ((hav (lo b) (hh b) fun x => Z x^2).cm (bw 0 b))) fun t => by
        --> t : Q
        --> ⊢ Y (cp (lo b) (hh b) t) + kT * ∑ i, g i (cp (lo b) (hh b) t) ^ 2 - (Cb b + C1 b) * f (cp (lo b) (hh b) t) ^ 2 + (2 * (Cb b + C1 b - bb b) * m b + 2 * n) * f (cp (lo b) (hh b) t) + (2 * m b + 2 * n / C1 b) * Z (cp (lo b) (hh b) t) + ((2 * bb b - Cb b - C1 b) * m b ^ 2 - 2 * n * m b - n ^ 2 / C1 b) ≤ P (cp (lo b) (hh b) t) + bw 1 b * u (cp (lo b) (hh b) t) ^ 2 + bw 0 b * Z (cp (lo b) (hh b) t) ^ 2
        have d := Dbox F o (cpm _ h0 t)
        --> d : |Df (cp (lo b) (hh b) t)| ≤ db b
        generalize cp _ _ t=x at *
        --> x : Space;  d : |Df x| ≤ db b
        --> ⊢ Y x + kT * ∑ i, g i x ^ 2 - (Cb b + C1 b) * f x ^ 2 + … * f x + (2 * m b + 2 * n / C1 b) * Z x + … ≤ P x + bw 1 b * u x ^ 2 + bw 0 b * Z x ^ 2
        rw [←sub_nonneg]
        --> ⊢ 0 ≤ … - (Y x + kT * ∑ i, g i x ^ 2 - (Cb b + C1 b) * f x ^ 2 + (2 * (Cb b + C1 b - bb b) * m b + 2 * n) * f x + (2 * m b + 2 * n / C1 b) * Z x + ((2 * bb b - Cb b - C1 b) * m b ^ 2 - 2 * n * m b - n ^ 2 / C1 b))
        refine (add_nonneg (Dcs d w0 (u x) (f x)) (div_nonneg (sq_nonneg (Z x-n+C1 b*(f x-m b))) c0.le)).trans_eq ?_
        --> ⊢ (Df x + db b + wb b) * f x ^ 2 + 2 * (Df x * (u x * f x)) + db b ^ 2 / wb b * u x ^ 2 + (Z x - n + C1 b * (f x - m b)) ^ 2 / C1 b = …
        simp only [Y,P,bw,if_true,one_ne_zero,if_false]; field_simp; ring
    --> this : ((av (lo b) (hh b) Y + kT * ∑ i, av (lo b) (hh b) fun x => g i x ^ 2) - (Cb b + C1 b) * av (lo b) (hh b) fun x => f x ^ 2) + (2 * (Cb b + C1 b - bb b) * m b + 2 * n) * av (lo b) (hh b) f + (2 * m b + 2 * n / C1 b) * n + ((2 * bb b - Cb b - C1 b) * m b ^ 2 - 2 * n * m b - n ^ 2 / C1 b) ≤ (av (lo b) (hh b) P + bw 1 b * av (lo b) (hh b) fun x => u x ^ 2) + bw 0 b * av (lo b) (hh b) fun x => Z x ^ 2
    rw [show 1/(hh b^3*C1 b)*(hh b^3*n)^2=hh b^3*(n^2/C1 b) by field_simp,fb]
    --> ⊢ hh b ^ 3 * ((kT - (Cb b + C1 b) * hh b ^ 2 / 9.79) * …) - hh b ^ 3 * Numerics.Ab b * m b ^ 2 + 2 * (m b * (hh b ^ 3 * n)) + hh b ^ 3 * (n ^ 2 / C1 b) ≤ …
    simp only [m] at this y ⊢
    --> y : -av (lo b) (hh b) f ^ 2 * Numerics.Ab b ≤ av (lo b) (hh b) Y
    --> this : … + (2 * (Cb b + C1 b - bb b) * av (lo b) (hh b) f + 2 * n) * av (lo b) (hh b) f + (2 * av (lo b) (hh b) f + 2 * n / C1 b) * n + ((2 * bb b - Cb b - C1 b) * av (lo b) (hh b) f ^ 2 - 2 * n * av (lo b) (hh b) f - n ^ 2 / C1 b) ≤ …
    --> ⊢ … - hh b ^ 3 * Numerics.Ab b * av (lo b) (hh b) f ^ 2 + 2 * (av (lo b) (hh b) f * (hh b ^ 3 * n)) + hh b ^ 3 * (n ^ 2 / C1 b) ≤ …
    linear_combination hh b^3*(this+y+p)
  have h3 := pbf F.f17 z
  --> h3 : 0 ≤ bf nM (fun a c => ↑(if a = c then 1 else 0) - ∑ p ∈ range nb, ze a p * Gz p c + ∑ b ∈ range nL, 1 / (hh b ^ 3 * C1 b) * (zb b a * zb b c)) z z
  simp only [bfa,bfs,bfi,bfu nM nL,bfm,bfr] at h3
  --> h3 : 0 ≤ ∑ p ∈ range nM, z p ^ 2 - bf nM (fun p q => ∑ p_1 ∈ range nb, ze p p_1 * Gz p_1 q) z z + ∑ x ∈ range nL, 1 / (hh x ^ 3 * C1 x) * (∑ p ∈ range nM, z p * zb x p) ^ 2
  have h4 : 0 ≤ bf nL (fun b c => Km b c+∑ a∈range nM, zb b a*zb c a-if b=c then hh b^3*Ab b else 0) m m := by
    have := pbf F.f18 m
    --> this : 0 ≤ bf nL (fun b c => Kt b c) m m
    simp only [Kt,bfa] at this
    --> this : 0 ≤ bf nL Km m m + bf nL (fun p q => if q < p + 1 then ↑(tw p q) * (∑ a ∈ range nM, zb p a * zb q a - if p = q then hh p ^ 3 * Numerics.Ab p else 0) else 0) m m
    simp only [add_sub_assoc,bfa]
    --> ⊢ 0 ≤ bf nL Km m m + bf nL (fun p q => ∑ a ∈ range nM, zb p a * zb q a - if p = q then hh p ^ 3 * Numerics.Ab p else 0) m m
    refine this.trans_eq (congrArg _ ?_)
    --> ⊢ bf nL (fun p q => if q < p + 1 then ↑(tw p q) * (∑ a ∈ range nM, zb p a * zb q a - …) else 0) m m = bf nL (fun p q => ∑ a ∈ range nM, zb p a * zb q a - if p = q then hh p ^ 3 * Numerics.Ab p else 0) m m
    simp only [bf,mul_sum]
    --> ⊢ ∑ x ∈ range nL, ∑ i ∈ range nL, m x * ((if i < x + 1 then ↑(tw x i) * (∑ a ∈ range nM, zb x a * zb i a - if x = i then hh x ^ 3 * Numerics.Ab x else 0) else 0) * m i) = ∑ x ∈ range nL, ∑ i ∈ range nL, m x * ((∑ a ∈ range nM, zb x a * zb i a - if x = i then hh x ^ 3 * Numerics.Ab x else 0) * m i)
    refine Eq.trans (sr fun b o => ?_) (tri _ _ fun b c => ?_)
    --> b : ℕ;  o : b < nL
    --> ⊢ ∑ i ∈ range nL, m b * ((if i < b + 1 then ↑(tw b i) * (∑ a ∈ range nM, zb b a * zb i a - if b = i then hh b ^ 3 * Numerics.Ab b else 0) else 0) * m i) = ∑ j ∈ range (b + 1), ↑(tw b j) * (m b * ((∑ a ∈ range nM, zb b a * zb j a - if b = j then hh b ^ 3 * Numerics.Ab b else 0) * m j))
    · rw [←sum_subset (range_mono (show b+1 ≤ nL from o)) fun c _ h => by rw [if_neg (mt mem_range.2 h)]; /-> c : ℕ;  x✝ : c ∈ range nL;  h : c ∉ range (b + 1)  ⊢ m b * (0 * m c) = 0 -/ simp]
      --> ⊢ ∑ x ∈ range (b + 1), m b * ((if x < b + 1 then ↑(tw b x) * (∑ a ∈ range nM, zb b a * zb x a - if b = x then hh b ^ 3 * Numerics.Ab b else 0) else 0) * m x) = …
      exact sr fun c h => by rw [if_pos h]; /-> c : ℕ;  h : c < b + 1  ⊢ m b * (↑(tw b c) * (∑ a ∈ range nM, zb b a * zb c a - if b = c then hh b ^ 3 * Numerics.Ab b else 0) * m c) = ↑(tw b c) * (m b * ((∑ a ∈ range nM, zb b a * zb c a - if b = c then hh b ^ 3 * Numerics.Ab b else 0) * m c)) -/ ring
    --> b c : ℕ
    --> ⊢ m b * ((∑ a ∈ range nM, zb b a * zb c a - if b = c then hh b ^ 3 * Numerics.Ab b else 0) * m c) = m c * ((∑ a ∈ range nM, zb c a * zb b a - if c = b then hh c ^ 3 * Numerics.Ab c else 0) * m b)
    · by_cases h:b=c
      --> h : b = c
      · rw [h]
      --> h : ¬b = c
      · simp only [h,Ne.symm h,if_false,mul_comm (zb b _)]; /-> ⊢ m b * ((∑ x ∈ range nM, zb c x * zb b x - 0) * m c) = m c * ((∑ a ∈ range nM, zb c a * zb b a - 0) * m b) -/ ring
  simp only [bfa,bfs,bfu,bfr,bfd] at h4
  --> h4 : 0 ≤ bf nL Km m m + ∑ x ∈ range nM, (∑ p ∈ range nL, m p * zb p x) ^ 2 - ∑ p ∈ range nL, hh p ^ 3 * Numerics.Ab p * m p ^ 2
  have h5 : ∑ b∈range nL, m b*∑ a∈range nM, z a*zb b a=∑ a∈range nM, z a^2 := by
    simp only [mul_sum]; rw [sum_comm]; /-> ⊢ ∑ y ∈ range nM, ∑ x ∈ range nL, m x * (z y * zb x y) = ∑ a ∈ range nM, z a ^ 2 -/ exact sc fun a => by simp only [mul_left_comm _ (z a),←mul_sum,pow_two]; /-> a : ℕ  ⊢ z a * ∑ i ∈ range nL, m i * zb i a = z a * z a -/ rfl
  have i1 := ibf (symx (V:=fun x => 100+BW 0 x) (M:=G0) fun p q h => (((iSm p q).cm 100).add (ibx F 0 p q)).of (fun _ => by ring) (by rw [Numerics.G0,if_pos h]; ring)) nb (vm nM z ze) (vm nM z ze)
  --> i1 : HI (fun x => (100 + BW 0 x) * (lc nb (vm nM z ze) bg x * lc nb (vm nM z ze) bg x)) (bf nb (fun p q => G0 (max p q) (min p q)) (vm nM z ze) (vm nM z ze))
  rw [bfv] at i1
  --> i1 : HI … (bf nM (fun a b => bf nb (fun p q => G0 (max p q) (min p q)) (ze a) (ze b)) z z)
  have i2 : HI (fun x => Z x*f x) 0 := (HI.sum' (range nM) fun a o => (O a (mem_range.1 o)).cm (z a)).of (fun x => by simp only [Z,ob',lcv,sum_mul,mul_assoc]) (by simp)
  refine ⟨_,?_,(((((hs P).add (iBW 1 _ du.sq.1)).add (iBW 0 _ dZ.sq.1)).sub i1).sub (i2.cm 2)).of (fun x => by simp only [P,Z,ob']; ring) rfl⟩
  --> ⊢ (∫ (x : Space), P x) + ∑ b ∈ range nL, bw 1 b * (hh b ^ 3 * av (lo b) (hh b) fun x => u x ^ 2) + ∑ b ∈ range nL, bw 0 b * (hh b ^ 3 * av (lo b) (hh b) fun x => Z x ^ 2) - bf nM (fun a b => bf nb (fun p q => G0 (max p q) (min p q)) (ze a) (ze b)) z z - 2 * 0 ≥ 0
  simp only [sum_add_distrib,sum_sub_distrib,←mul_sum _ _ (2:ℝ),h5] at h2
  change 0 ≤ _-bf nM (fun a b => bf nb (fun p q => G0 (max p q) (min p q)) (ze a) (ze b)) z z+_ at h3
  --> h3 : 0 ≤ ∑ p ∈ range nM, z p ^ 2 - bf nM (fun a b => bf nb (fun p q => G0 (max p q) (min p q)) (ze a) (ze b)) z z + …
  change 0 ≤ _+∑ a∈range nM, z a^2-_ at h4
  --> h4 : 0 ≤ bf nL Km m m + ∑ a ∈ range nM, z a ^ 2 - ∑ p ∈ range nL, hh p ^ 3 * Numerics.Ab p * m p ^ 2
  have h6 : bf nL Km m m ≤ _ := faces F G
  --> h6 : bf nL Km m m ≤ ∑ b ∈ range nL, hh b ^ 3 * (fb b * ∑ k, av (lo b) (hh b) fun x => g k x ^ 2)
  linarith
end W
end
end
section
open MeasureTheory Finset Function Numerics
open Real (exp exp_pos exp_add exp_le_exp)
open scoped Real
set_option maxHeartbeats 1000000
noncomputable section
namespace W
lemma HI.ae {E:Type} [MeasureSpace E] {f:E→ℝ} {a} (h:HI f a) (e:∀ᵐ x, 0 ≤ f x) : 0 ≤ a := h.2 ▸ integral_nonneg_of_ae e
def rf (n) (w a:ℕ→ℝ) (r:ℝ) := ∑ l∈range n, w l*exp (-a l*(r*r))
lemma rg0 (i) : 0<rg i := by unfold rg; /-> ⊢ 0 < 1e-4 * rexp (13e-6 * ↑i) -/ positivity
section
variable {n:ℕ} {w a:ℕ→ℝ} (p:∀ l, 0<a l) (q:∀ l<n, 0 ≤ w l)
include p q
lemma rf0 (r) : 0 ≤ rf n w a r := sum_nonneg fun l o => mul_nonneg (q l (mem_range.1 o)) (exp_pos _).le
lemma rfa {r s} (h:0 ≤ r) (k:r ≤ s) : rf n w a s ≤ rf n w a r := sl fun l o => mul_le_mul_of_nonneg_left (exp_le_exp.2 (by nlinarith [p l,mul_self_le_mul_self h k])) (q l o)
omit p q in
lemma rcase (r) : r ≤ rg 0 ∨ rg nG ≤ r ∨ ∃ i<nG, rg i ≤ r ∧ r ≤ rg (i+1) := by
  rcases le_total r (rg 0) with a|a; /-> a : r ≤ rg 0 -/ · exact .inl a
  --> a : rg 0 ≤ r
  rcases le_total (rg nG) r with b|b; /-> b : rg nG ≤ r -/ · exact .inr (.inl b)
  --> b : r ≤ rg nG
  rcases Nat.eq_zero_or_pos nG with c|c
  --> c : nG = 0
  exacts [.inl (c ▸ b),.inr (.inr (bracket rg _ c a b))]
lemma rfl' (h:rf n w a 0*rg 0 ≤ 1 ∧ ∑ l∈range n, w l/a l ≤ rg nG ∧ ∀ i<nG, rf n w a (rg i)*rg (i+1) ≤ 1) {r} (o:0<r) : rf n w a r ≤ 1/r := by
  rw [le_div_iff₀ o]
  --> ⊢ rf n w a r * r ≤ 1
  obtain c|c|⟨i,l,c,d⟩ := rcase r
  --> c : r ≤ rg 0
  · exact (mul_le_mul (rfa p q le_rfl o.le) c o.le (rf0 p q _)).trans h.1
  --> c : rg nG ≤ r
  · apply le_of_mul_le_mul_right _ o
    --> ⊢ rf n w a r * r * r ≤ 1 * r
    rw [one_mul,rf,sum_mul,sum_mul]; refine (sl fun l k => ?_).trans (h.2.1.trans c)
    --> l : ℕ;  k : l < n  ⊢ w l * rexp (-a l * (r * r)) * r * r ≤ w l / a l
    rw [neg_mul,Real.exp_neg,le_div_iff₀ (p l)]
    --> ⊢ w l * (rexp (a l * (r * r)))⁻¹ * r * r * a l ≤ w l
    have := Real.add_one_le_exp (a l*(r*r))
    --> this : a l * (r * r) + 1 ≤ rexp (a l * (r * r))
    have e := exp_pos (a l*(r*r))
    --> e : 0 < rexp (a l * (r * r))
    generalize exp _=E at *
    --> E : ℝ;  this : a l * (r * r) + 1 ≤ E;  e : 0 < E  ⊢ w l * E⁻¹ * r * r * a l ≤ w l
    field_simp; /-> ⊢ w l * r ^ 2 * a l ≤ w l * E -/ nlinarith [q l k]
  --> i : ℕ;  l : i < nG;  c : rg i ≤ r;  d : r ≤ rg (i + 1)
  · exact (mul_le_mul (rfa p q (rg0 i).le c) d o.le (rf0 p q _)).trans (h.2.2 i l)
end
lemma aer (c) : ∀ᵐ x, 0<r2 c x := by
  filter_upwards [(Set.countable_singleton (pt c)).ae_notMem volume] with x h
  --> x : Space;  h : x ∉ {pt c}
  rwa [←Real.sqrt_pos,←npt,norm_sub_pos_iff]
lemma Zn0 (A) : 0 ≤ Zn A := by unfold Zn; positivity
lemma nx1 (l) : 0<nx l := ps0 _
def bk (p) := gk (ba p) (bz p)
def V2 (x) := verr+∑ i∈range nF, ∑ j∈range (i+1), (if vs i j=0 then 0 else vk i j)*gs (js i+js j) (vc i j) x
lemma V2l (x) : Vf x^2 ≤ V2 x := by
  rw [pow_two,Vf,lc,sum_mul_sum,←tri _ _ fun _ _ => mul_comm ..]
  --> ⊢ ∑ i ∈ range nF, ∑ j ∈ range (i + 1), ↑(tw i j) * (vf i * jg i x * (vf j * jg j x)) ≤ V2 x
  simp only [V2,verr,←sum_add_distrib]; refine sl fun i _ => sl fun j _ => ?_
  --> i : ℕ;  x✝¹ : i < nF;  j : ℕ;  x✝ : j < i + 1
  --> ⊢ … ≤ (if vs i j = 0 then |vk i j| else 0) + (if vs i j = 0 then 0 else vk i j) * gs (js i + js j) (vc i j) x
  have p := add_pos (js1 i) (js1 j)
  --> p : 0 < js i + js j
  trans vk i j*gs (js i+js j) (vc i j) x
  --> ⊢ ↑(tw i j) * (vf i * jg i x * (vf j * jg j x)) ≤ vk i j * gs (js i + js j) (vc i j) x
  · rw [mul_mul_mul_comm,jg,jg,gmul p,vk]; simp only [mul_assoc]; /-> ⊢ ↑(tw i j) * (vf i * (vf j * (rexp (-(js i * js j / (js i + js j)) * dd (jz i) (jz j)) * gs (js i + js j) (mid (js i) (js j) (jz i) (jz j)) x))) ≤ ↑(tw i j) * (vf i * (vf j * (rexp (-(js i * js j / (js i + js j)) * (sq2 (jz i 0 - jz j 0) + sq2 (jz i 1 - jz j 1) + sq2 (jz i 2 - jz j 2))) * gs (js i + js j) (vc i j) x))) -/ exact le_rfl
  --> ⊢ vk i j * gs (js i + js j) (vc i j) x ≤ …
  split_ifs
  --> h✝ : vs i j = 0  ⊢ vk i j * gs (js i + js j) (vc i j) x ≤ |vk i j| + 0 * gs (js i + js j) (vc i j) x
  · have : gs (js i+js j) (vc i j) x ≤ 1 := Real.exp_le_one_iff.2 (by nlinarith [r20 (vc i j) x])
    simpa using mul_le_mul (le_abs_self (vk i j)) this (gs0 ..).le (abs_nonneg _)
  --> h✝ : ¬vs i j = 0  ⊢ vk i j * gs (js i + js j) (vc i j) x ≤ 0 + vk i j * gs (js i + js j) (vc i j) x
  · simp
lemma i3c (p q) {s} (h:0<s) (c) : HI (fun x => gs s c x*(bg p x*bg q x)) (pk p q*ov (pp p q) s (dd (pc p q) c)) :=
  ((iov (add_pos (pp1 p q) h) _ _).cm _).of (fun x => by rw [bmul]; ring) rfl
lemma ilc (n c p q) : HI (fun x => lc n c jg x*(bg p x*bg q x)) (∑ j∈range n, c j*o3 p q j) :=
  (HI.sum (range n) fun j => (i3c p q (js1 j) (jz j)).cm (c j)).of (fun x => by simp only [lc,sum_mul,jg,mul_assoc]) rfl
lemma iHM (p q) : HI (fun x => (bk p x+Vf x*bg p x)*bg q x) (HM p q) :=
  ((iT (ba1 p) (ba1 q) (bz p) (bz q)).add (ilc nF vf p q)).of (fun x => by unfold bk Vf bg; ring) rfl
lemma iTV (p q) : HI (fun x => Vf x*(bk p x*bg q x)) (TV p q) := by
  have h := fun j => add_pos (pp1 p q) (js1 j)
  --> h : ∀ (j : ℕ), 0 < pp p q + js j
  refine (HI.sum (range nF) fun j => (mom (h j) (mid (pp p q) (js j) (pc p q) (jz j)) (bz p) 0 (3*ba p) (-2*ba p^2) 1 0).cm (vf j*pk p q*exp (-(pp p q*js j/(pp p q+js j))*dd (pc p q) (jz j)))).of (fun x => ?_) (sc fun j => ?_)
  --> x : Space
  --> ⊢ Vf x * (bk p x * bg q x) = ∑ i ∈ range nF, vf i * pk p q * rexp (-(pp p q * js i / (pp p q + js i)) * dd (pc p q) (jz i)) * ((3 * ba p + -2 * ba p ^ 2 * r2 (bz p) x) * (1 + 0 * r2 0 x) * gs (pp p q + js i) (mid (pp p q) (js i) (pc p q) (jz i)) x)
  · rw [bk,gk,mul_assoc,←bg,bmul,Vf,lc,sum_mul]; refine sc fun j => ?_
    --> j : ℕ
    --> ⊢ vf j * jg j x * (… * (pk p q * gs (pp p q) (pc p q) x)) = vf j * pk p q * rexp (-(pp p q * js j / (pp p q + js j)) * dd (pc p q) (jz j)) * ((3 * ba p + -2 * ba p ^ 2 * r2 (bz p) x) * (1 + 0 * r2 0 x) * gs (pp p q + js j) (mid (pp p q) (js j) (pc p q) (jz j)) x)
    rw [jg]; /-> ⊢ vf j * gs (js j) (jz j) x * … = … -/ linear_combination vf j*pk p q*(3*ba p-2*ba p^2*r2 (bz p) x)*gmul (h j) (pc p q) (jz j) x
  --> j : ℕ  ⊢ (long)
  · simp only [o3,ove,m2,dd,mid]; generalize exp _=E; /-> E : ℝ  ⊢ (long) -/ ring
lemma iTT (p q) : HI (fun x => bk p x*bk q x) (TT p q) :=
  ((mom (pp1 p q) (pc p q) (bz p) (bz q) (3*ba p) (-2*ba p^2) (3*ba q) (-2*ba q^2)).cm (pk p q)).of (fun x => by rw [bk,bk,gk,gk,mul_mul_mul_comm,←bg,←bg,bmul]; ring) (by simp only [TT,Sm,m2,dd]; ring)
lemma iVV (p q) : HI (fun x => V2 x*(bg p x*bg q x)) (VV p q) :=
  (((iSm p q).cm verr).add (HI.sum (range nF) fun i => HI.sum (range (i+1)) fun j => (i3c p q (add_pos (js1 i) (js1 j)) (vc i j)).cm (if vs i j=0 then 0 else vk i j))).of (fun x => by simp only [V2,add_mul,sum_mul,mul_assoc]) (by simp only [VV,mul_sum,add_right_inj,dd]; /-> ⊢ (∑ x ∈ range nF, ∑ i ∈ range (x + 1), pk p q * if vs x i = 0 then 0 else vk x i * ov (pp p q) (js x + js i) (sq2 (pc p q 0 - vc x i 0) + sq2 (pc p q 1 - vc x i 1) + sq2 (pc p q 2 - vc x i 2))) = ∑ i ∈ range nF, ∑ i_1 ∈ range (i + 1), (if vs i i_1 = 0 then 0 else vk i i_1) * (pk p q * ov (pp p q) (js i + js i_1) (sq2 (pc p q 0 - vc i i_1 0) + sq2 (pc p q 1 - vc i i_1 1) + sq2 (pc p q 2 - vc i i_1 2))) -/ exact sc fun _ => sc fun _ => by split <;> ring)
lemma iDf (p q) : HI (fun x => Df x*(bg p x*bg q x)) (pk p q*∑ B∈range (nB+nB), DB p q B+∑ j∈range nJ, jc j*o3 p q j) := by
  refine (HI.sum DK fun t => (i3c p q (Ds1 t) (Dz t)).cm (Dc t)).of (fun x => by simp only [Df,sum_mul,mul_assoc]) ?_
  --> ⊢ … + ∑ j ∈ range nJ, jc j * o3 p q j = ∑ i ∈ DK, Dc i * (pk p q * ov (pp p q) (Ds i) (dd (pc p q) (Dz i)))
  rw [DK,sum_disjSum,sLI]; refine congrArg₂ _ ?_ rfl
  --> ⊢ … = ∑ B ∈ range (nB + nB), ∑ i ∈ range (dn B 0), ∑ j ∈ range (dn B 1), ∑ l ∈ range (dn B 2), Dc (Sum.inl ⟨B, (i, j, l)⟩) * (pk p q * ov (pp p q) (Ds (Sum.inl ⟨B, (i, j, l)⟩)) (dd (pc p q) (Dz (Sum.inl ⟨B, (i, j, l)⟩))))
  simp +contextual only [DB,←mem_range,if_true,mul_sum]
  refine sc fun B => sc fun i => sc fun j => sc fun l => ?_
  --> B i j l : ℕ
  --> ⊢ pk p q * (√(PI * (1 / (pp p q + ds B))) * g1 (pp p q * ds B * (1 / (pp p q + ds B))) (dz B 0 i) (pc p q 0) * (√(PI * (1 / (pp p q + ds B))) * g1 (pp p q * ds B * (1 / (pp p q + ds B))) (dz B 1 j) (pc p q 1) * (dc B i j l * (√(PI * (1 / (pp p q + ds B))) * g1 (pp p q * ds B * (1 / (pp p q + ds B))) (dz B 2 l) (pc p q 2))))) = …
  simp only [Dc,Ds,Dz,Sum.elim_inl,ove,gve (add_pos (pp1 p q) (ds1 B)),dd,mul_add,exp_add,g1,sel0,sel1,sel2,mul_one_div,PI]; ring
variable (F:Facts)
include F
lemma Zfe (x) : Zf x=∑ A∈range 8, Zn A*(nl A*fn (nl A*√(r2 (Rn A) x))) := by
  simp only [Zf,lc,zf,fn,sum_mul,mul_sum,sum_comm (s:=range nJ),ite_mul,zero_mul,sum_ite_eq]
  --> ⊢ (∑ x_1 ∈ range 8, ∑ x_2 ∈ range 39, if ni x_1 x_2 ∈ range nJ then Zn x_1 * nl x_1 * nw x_2 * jg (ni x_1 x_2) x else 0) = ∑ x_1 ∈ range 8, ∑ i ∈ range 39, Zn x_1 * (nl x_1 * (nw i * rexp (-nx i * (nl x_1 * √(r2 (Rn x_1) x) * (nl x_1 * √(r2 (Rn x_1) x))))))
  refine sr fun A a => sr fun l b => ?_
  --> A : ℕ;  a : A < 8;  l : ℕ;  b : l < 39
  --> ⊢ (if ni A l ∈ range nJ then Zn A * nl A * nw l * jg (ni A l) x else 0) = Zn A * (nl A * (nw l * rexp (-nx l * (nl A * √(r2 (Rn A) x) * (nl A * √(r2 (Rn A) x))))))
  have h := (F.f7.2.2 A a).2 l b
  --> h : ni A l < nJ ∧ jA (ni A l) = A ∧ js (ni A l) = nx l * (nl A * nl A) ∧ ∀ k < 3, jo (ni A l) k = 0
  rw [if_pos (mem_range.2 h.1),mul_mul_mul_comm (nl A),Real.mul_self_sqrt (r20 ..),jg,gs]
  --> ⊢ Zn A * nl A * nw l * rexp (-js (ni A l) * r2 (jz (ni A l)) x) = Zn A * (nl A * (nw l * rexp (-nx l * (nl A * nl A * r2 (Rn A) x))))
  simp [r2e,jz,h,mul_assoc]
lemma Ut0 : ∀ᵐ x, Zf x ≤ Vn x := by
  filter_upwards [ae_all_iff.2 fun A => aer (Rn A)] with x h
  --> x : Space;  h : ∀ (i : ℕ), 0 < r2 (Rn i) x
  rw [Zfe F]; refine sl fun A a => mul_le_mul_of_nonneg_left ?_ (Zn0 A)
  --> A : ℕ;  a : A < 8  ⊢ nl A * fn (nl A * √(r2 (Rn A) x)) ≤ 1 / √(r2 (Rn A) x)
  have p := (F.f7.2.2 A a).1
  --> p : 0 < nl A
  exact (mul_le_mul_of_nonneg_left (rfl' nx1 F.f1.1 F.f1.2 (mul_pos p (Real.sqrt_pos.2 (h A)))) p.le).trans_eq (by field_simp)
lemma fnl {r} (o:0<r) : 1/r ≤ fn r+eps/r^2+e0 := by
  obtain ⟨a,b,h⟩ := F.f2
  --> a : rg 0 ≤ eps;  b : 1 / rg nG ≤ e0
  --> h : ∀ i < nG, 1 / rg i - fn (rg (i + 1)) ≤ eps / sq2 (rg (i + 1)) + e0
  have p := (rg0 0).trans_le a
  --> p : 0 < eps
  have q := (one_div_pos.2 (rg0 _)).trans_le b
  --> q : 0 < e0
  have z : 0 ≤ fn r := rf0 nx1 F.f1.1 r
  obtain c|c|⟨i,l,c,d⟩ := rcase r
  --> c : r ≤ rg 0
  · have : 1/r ≤ eps/r^2 := by field_simp; /-> ⊢ r ≤ eps -/ linarith
    linarith
  --> c : rg nG ≤ r
  · linarith [one_div_le_one_div_of_le (rg0 _) c,(by positivity : 0 ≤ eps/r^2)]
  --> i : ℕ;  l : i < nG;  c : rg i ≤ r;  d : r ≤ rg (i + 1)
  · have : fn _ ≤ fn _ := rfa nx1 F.f1.1 o.le d
    --> this : fn (rg (i + 1)) ≤ fn r
    have : eps/sq2 (rg (i+1)) ≤ eps/r^2 := by rw [s2]; /-> ⊢ eps / rg (i + 1) ^ 2 ≤ eps / r ^ 2 -/ gcongr
    linarith [h i l,one_div_le_one_div_of_le (rg0 _) c]
lemma Uth {f g} (G:Gr f g) : ∃ v≥0, HI (fun x => 4*(∑ A∈range 8, Zn A*(eps/nl A))*∑ k, g k x^2+((∑ A∈range 8, Zn A*(e0*nl A))+Zf x-Vn x)*f x^2) v := by
  have df := G.1
  --> df : Dec f
  have dg := G.2.1
  --> dg : ∀ (k : Fin 3), Dec (g k)
  have z (A) (a:A∈range 8) : ∃ v≥0, HI (fun x => 4*(eps/nl A)*∑ k, g k x^2+(e0*nl A+nl A*fn (nl A*√(r2 (Rn A) x))-1/√(r2 (Rn A) x))*f x^2) v := by
    have p := (F.f7.2.2 A (mem_range.1 a)).1
    --> p : 0 < nl A
    generalize nl A=l at *; generalize Rn A=c
    --> l : ℝ;  p : 0 < l;  c : ℕ → ℝ
    --> ⊢ ∃ v ≥ 0, HI (fun x => 4 * (eps / l) * ∑ k, g k x ^ 2 + (e0 * l + l * fn (l * √(r2 c x)) - 1 / √(r2 c x)) * f x ^ 2) v
    have e1 := (rg0 0).trans_le F.f2.1
    --> e1 : 0 < eps
    have I := ((hs _ (df.sq.bm (g:=fun x => fn (l*√(r2 c x))) (by unfold fn; fun_prop) ⟨fn 0,fun x => (abs_of_nonneg (rf0 nx1 F.f1.1 _)).trans_le (rfa nx1 F.f1.1 le_rfl (by positivity))⟩)).cm l).add ((hs _ df.sq).cm (e0*l))
    --> I : HI (fun x => l * (fn (l * √(r2 c x)) * f x ^ 2) + e0 * l * f x ^ 2) ((l * ∫ (x : Space), fn (l * √(r2 c x)) * f x ^ 2) + e0 * l * ∫ (x : Space), f x ^ 2)
    refine ⟨_,?_,((I.add (((hs fun x => ∑ k, g k x^2).cm 4).cm (eps/l))).sub (hi (df.sq.cou c))).of (fun x => by ring) rfl⟩
    --> ⊢ ((l * ∫ (x : Space), fn (l * √(r2 c x)) * f x ^ 2) + e0 * l * ∫ (x : Space), f x ^ 2) + eps / l * (4 * ∫ (x : Space), ∑ k, g k x ^ 2) - ∫ (x : Space), f x ^ 2 / √(r2 c x) ≥ 0
    rw [ge_iff_le,sub_nonneg]
    --> ⊢ ∫ (x : Space), f x ^ 2 / √(r2 c x) ≤ …
    have m (n:ℕ) : AEStronglyMeasurable (fun x => f x^2/√(r2 c x+1/(n+1))) volume := (df.sq.1.measurable.div (Continuous.measurable (by fun_prop))).aestronglyMeasurable
    have b (n:ℕ) : ∀ᵐ x, ‖f x^2/√(r2 c x+1/(n+1))‖ ≤ f x^2/√(r2 c x) := (aer c).mono fun x h => by
      --> n : ℕ;  x : Space;  h : 0 < r2 c x  ⊢ ‖f x ^ 2 / √(r2 c x + 1 / (↑n + 1))‖ ≤ f x ^ 2 / √(r2 c x)
      rw [Real.norm_of_nonneg (by positivity)]; gcongr; simp; /-> ⊢ 0 ≤ ↑n + 1 -/ positivity
    refine le_of_tendsto' (tendsto_integral_of_dominated_convergence _ m (df.sq.cou c) b ((aer c).mono fun x h => tendsto_const_nhds.div (by simpa using (tendsto_one_div_add_atTop_nhds_zero_nat.const_add (r2 c x)).sqrt) (by positivity))) fun n => ?_
    --> n : ℕ  ⊢ ∫ (a : Space), f a ^ 2 / √(r2 c a + 1 / (↑n + 1)) ≤ …
    have e : (0:ℝ)<1/(n+1) := by positivity
    have J := hi ((df.sq.cou c).mono' (m n) (b n))
    --> J : HI (fun x => f x ^ 2 / √(r2 c x + 1 / (↑n + 1))) (∫ (x : Space), f x ^ 2 / √(r2 c x + 1 / (↑n + 1)))
    generalize (1:ℝ)/(n+1)=d at *
    --> d : ℝ;  e : 0 < d;  J : HI (fun x => f x ^ 2 / √(r2 c x + d)) (∫ (x : Space), f x ^ 2 / √(r2 c x + d))
    --> ⊢ ∫ (a : Space), f a ^ 2 / √(r2 c a + d) ≤ …
    obtain ⟨v,h,k⟩ := hardy G c e
    --> v : ℝ;  h : HI (fun x => f x ^ 2 / (r2 c x + d)) v;  k : v ≤ 4 * ∫ (x : Space), ∑ k, g k x ^ 2
    refine (J.le (I.add (h.cm (eps/l))) fun x => ?_).trans (by gcongr)
    --> x : Space
    --> ⊢ f x ^ 2 / √(r2 c x + d) ≤ l * (fn (l * √(r2 c x)) * f x ^ 2) + e0 * l * f x ^ 2 + eps / l * (f x ^ 2 / (r2 c x + d))
    have r := r20 c x
    --> r : 0 ≤ r2 c x
    have u : fn (l*√(r2 c x+d)) ≤ fn (l*√(r2 c x)) := rfa nx1 F.f1.1 (by positivity) (by gcongr; /-> ⊢ r2 c x ≤ r2 c x + d -/ linarith)
    have w := fnl F (r:=l*√(r2 c x+d)) (by positivity)
    --> w : 1 / (l * √(r2 c x + d)) ≤ fn (l * √(r2 c x + d)) + eps / (l * √(r2 c x + d)) ^ 2 + e0
    grw [u] at w; rw [mul_pow,Real.sq_sqrt (by positivity)] at w
    --> w : 1 / (l * √(r2 c x + d)) ≤ fn (l * √(r2 c x)) + eps / (l ^ 2 * (r2 c x + d)) + e0
    refine le_of_eq_of_le ?_ ((mul_le_mul_of_nonneg_left w (by positivity : 0 ≤ l*f x^2)).trans_eq ?_)
    --> ⊢ f x ^ 2 / √(r2 c x + d) = l * f x ^ 2 * (1 / (l * √(r2 c x + d)))
    · field_simp
    --> ⊢ l * f x ^ 2 * (fn (l * √(r2 c x)) + eps / (l ^ 2 * (r2 c x + d)) + e0) = …
    · field_simp; /-> ⊢ f x ^ 2 * (l ^ 2 * fn (l * √(r2 c x)) * (r2 c x + d) + eps + l ^ 2 * (r2 c x + d) * e0) = f x ^ 2 * (l ^ 2 * (r2 c x + d) * (fn (l * √(r2 c x)) + e0) + eps) -/ ring
  choose! v a b using z
  --> v : ℕ → ℝ;  a : ∀ A ∈ range 8, v A ≥ 0
  --> b : ∀ A ∈ range 8, HI (fun x => 4 * (eps / nl A) * ∑ k, g k x ^ 2 + (e0 * nl A + nl A * fn (nl A * √(r2 (Rn A) x)) - 1 / √(r2 (Rn A) x)) * f x ^ 2) (v A)
  refine ⟨_,sum_nonneg fun A o => mul_nonneg (Zn0 A) (a A o),(HI.sum' _ fun A o => (b A o).cm (Zn A)).of (fun x => ?_) rfl⟩
  --> x : Space
  --> ⊢ … = ∑ i ∈ range 8, Zn i * (4 * (eps / nl i) * ∑ k, g k x ^ 2 + (e0 * nl i + nl i * fn (nl i * √(r2 (Rn i) x)) - 1 / √(r2 (Rn i) x)) * f x ^ 2)
  generalize (∑ k, g k x^2)=T
  --> T : ℝ  ⊢ … * T + … = ∑ i ∈ range 8, Zn i * (4 * (eps / nl i) * T + …)
  simp only [Zfe F,Vn,mul_sum,sum_mul,←sum_add_distrib,←sum_sub_distrib]; /-> ⊢ ∑ x_1 ∈ range 8, (4 * (Zn x_1 * (eps / nl x_1)) * T + (Zn x_1 * (e0 * nl x_1) + Zn x_1 * (nl x_1 * fn (nl x_1 * √(r2 (Rn x_1) x))) - Zn x_1 * (1 / √(r2 (Rn x_1) x))) * f x ^ 2) = … -/ sring
lemma solv (y:ℕ→ℝ) : ∃ c, ∀ a<nM, vm nM c Bm a=y a := by
  let e := fun (c:Fin nM→ℝ) (a:ℕ) => if h:a<nM then c ⟨a,h⟩ else 0
  let L := Matrix.vecMulLinear (Matrix.of fun a b:Fin nM => Bm a b)
  have E (c) (a:Fin nM) : vm nM (e c) Bm a=L c a := by simp [vm,sum_range,e,L,Matrix.vecMul,dotProduct]
  obtain ⟨c,h⟩ := LinearMap.surjective_of_injective (f:=L) ((injective_iff_map_eq_zero L).2 fun c h => by
    --> c : Fin nM → ℝ;  h : L c = 0  ⊢ c = 0
    have p := pbf F.f19 (e c)
    --> p : 0 ≤ bf nM (fun a c => Bm a c - 1 / 2 * ↑(if a = c then 1 else 0)) (e c) (e c)
    have q : bf nM Bm (e c) (e c)=0 := by
      rw [bft,bf,sum_range]; /-> ⊢ ∑ i, e c ↑i * ∑ q ∈ range nM, Bm q ↑i * e c q = 0 -/ exact sum_eq_zero fun a _ => mul_eq_zero_of_right _ ((sc fun _ => mul_comm ..).trans ((E c a).trans (congrFun h a)))
    simp only [bfs,bfm,bfi] at p
    --> p : 0 ≤ bf nM Bm (e c) (e c) - 1 / 2 * ∑ p ∈ range nM, e c p ^ 2
    ext a
    --> a : Fin nM  ⊢ c a = 0 a
    have := single_le_sum (f:=fun p => e c p^2) (fun _ _ => sq_nonneg _) (mem_range.2 a.2)
    --> this : e c ↑a ^ 2 ≤ ∑ x ∈ range nM, e c x ^ 2
    have : e c a^2 ≤ 0 := by linarith
    simpa [e] using this) fun a => y a
  --> c : Fin nM → ℝ;  h : L c = fun a => y ↑a
  exact ⟨e c,fun a o => (E c ⟨a,o⟩).trans (congrFun h _)⟩
lemma oneb {f g} (G:Gr f g) : ∃ v, HI (fun x => ∑ k, g k x^2/2+(Df x+Vf x+Zf x-Vn x-mu)*f x^2) v ∧ 0 ≤ v+∑ A∈range 4, cD A*(∫ x, ob' (uc A) x*f x)^2+∑ r∈range nV, (∫ x, ob' (om r) x*f x)^2 := by
  have df := G.1
  --> df : Dec f
  obtain ⟨c,hc⟩ := solv F fun a => ∫ x, ob' (ze a) x*f x
  --> c : ℕ → ℝ;  hc : ∀ a < nM, vm nM c Bm a = ∫ (x : Space), ob' (ze a) x * f x
  let p := vm nM c chi
  let y := vm nM c Xi
  let u := ob' p
  let u' := fun k => lc nb p fun p => gd (ba p) (bz p) k
  let K := lc nb p bk
  have U : Gr u u' := grl ba1 bz nb p
  have du := U.1
  --> du : Dec u
  have N : Gr (fun x => f x-u x) fun k x => g k x-u' k x := ⟨df.sub du,fun k => (G.2.1 k).sub (U.2.1 k),fun k x => (G.2.2 k x).sub (U.2.2 k x)⟩
  have S (c d) : HI (fun x => ob' c x*ob' d x) (bf nb Sm c d) := ibf1 iSm ..
  have If (c) := hs fun x => ob' c x*f x
  --> If : ∀ (c : ℕ → ℝ), HI (fun x => ob' c x * f x) (∫ (x : Space), ob' c x * f x)
  have O (a) (o:a<nM) : HI (fun x => ob' (ze a) x*(f x-u x)) 0 := ((If (ze a)).sub (S p (ze a))).of (fun _ => by ring) (by rw [←hc a o,bf1]; /-> a : ℕ;  o : a < nM  ⊢ 0 = vm nM c Bm a - ∑ a_1 ∈ range nM, c a_1 * bf nb Sm (chi a_1) (ze a) -/ exact (sub_self _).symm)
  have ov (m c M x) : ob' (vm m c M) x=∑ a∈range m, c a*ob' (M a) x := lcv ..
  obtain ⟨v1,p1,i1⟩ := count F N du O
  --> v1 : ℝ;  p1 : v1 ≥ 0
  --> i1 : HI (fun x => kT * ∑ k, (g k x - u' k x) ^ 2 + (Vf x + Df x - mu1) * (f x - u x) ^ 2 + 2 * (Df x * (u x * (f x - u x))) + (1 + BW 1 x) * u x ^ 2) v1
  obtain ⟨v2,p2,i2⟩ := Uth F N
  --> v2 : ℝ;  p2 : v2 ≥ 0
  --> i2 : HI (fun x => (4 * ∑ A ∈ range 8, Zn A * (eps / nl A)) * ∑ k, (g k x - u' k x) ^ 2 + (∑ A ∈ range 8, Zn A * (e0 * nl A) + Zf x - Vn x) * (f x - u x) ^ 2) v2
  have i3 : HI (fun x => ∑ k, u' k x*g k x-2*(K x*f x)) 0 := grn ba1 bz nb p G
  have i4 : HI (fun x => ∑ k, u' k x*u' k x-2*(K x*u x)) 0 := grn ba1 bz nb p U
  have i5 (y) : HI (fun x => (K x+Vf x*u x)*ob' y x) (bf nb HM p y) := (ibf1 iHM nb p y).of (fun x => congrArg (·*_) (by simp only [K,u,ob',lc,mul_sum,←sum_add_distrib]; sring)) rfl
  have i6 : HI (fun x => _*(u x*u x)) _ := ibf (symx (V:=fun x => Df x+3*Zf x-3*Vn x-(mu+1+BW 1 x)-V2 x/ka) (M:=H0) fun p q h =>
    (((((iDf p q).add ((ilc nJ zf p q).cm 3)).sub ((iV (ba1 p) (ba1 q) (bz p) (bz q)).cm 3)).sub (((iSm p q).cm (mu+1)).add (ibx F 1 p q))).sub ((iVV p q).cm (1/ka))).of (fun x => by simp only [bg,Zf]; ring) (by
      --> i5 : ∀ (y : ℕ → ℝ), HI (fun x => (K x + Vf x * u x) * ob' y x) (bf nb HM p✝ y);  p q : ℕ;  h : q ≤ p
      --> ⊢ H0 p q = pk p q * ∑ B ∈ range (nB + nB), DB p q B + ∑ j ∈ range nJ, jc j * o3 p q j + 3 * ∑ j ∈ range nJ, zf j * o3 p q j - 3 * ∑ A ∈ range 8, Zn A * (so (ba p) (ba q) (bz p) (bz q) * ke (ba p + ba q) (dd (mid (ba p) (ba q) (bz p) (bz q)) (Rn A))) - ((mu + 1) * Sm p q + Sm p q * bxs 1 (pp p q) (pc p q 0) (pc p q 1) (pc p q 2)) - 1 / ka * VV p q
      rw [H0,if_pos h]; simp only [add_mul (jc _),sum_add_distrib,mul_assoc (3:ℝ),←mul_sum _ _ (3:ℝ),so,Sm,pk,dd,mid,pc,pp]
      exact congrArg₂ _ (congrArg₂ _ (congrArg₂ _ (add_assoc ..).symm rfl) (by rw [mul_add _ (mu+1),mul_comm (mu+1)])) (by ring))) nb p p
  --> i6 : HI (fun x => (Df x + 3 * Zf x - 3 * Vn x - (mu + 1 + BW 1 x) - V2 x / ka) * (u x * u x)) (bf nb (fun p q => H0 (max p q) (min p q)) p p)
  have i7 : HI (fun x => K x*K x) _ := ibf1 iTT nb p p
  --> i7 : HI (fun x => K x * K x) (bf nb TT p p)
  have i8 : HI (fun x => Vf x*(K x*u x)) _ := ibf iTV nb p p
  --> i8 : HI (fun x => Vf x * (K x * u x)) (bf nb TV p p)
  let t := fun A => ∑ a∈range nM, c a*ux A a
  have Y : y=fun q => mu*p q-vm 4 (fun A => cD A*t A) uc q+vm nM (vm nM c Nn) ze q := by
    ext q; simp only [y,p,t,vm,Xi,mul_add,mul_sub,sum_add_distrib,sum_sub_distrib,mul_sum,sum_mul]
    --> q : ℕ
    --> ⊢ ∑ x ∈ range nM, c x * (mu * chi x q) - ∑ x ∈ range nM, ∑ i ∈ range 4, c x * (cD i * ux i x * uc i q) + ∑ x ∈ range nM, ∑ i ∈ range nM, c x * (Nn x i * ze i q) = ∑ i ∈ range nM, mu * (c i * chi i q) - ∑ x ∈ range 4, ∑ i ∈ range nM, cD x * (c i * ux x i) * uc x q + ∑ a ∈ range nM, ∑ i ∈ range nM, c i * Nn i a * ze a q
    refine congrArg₂ _ (congrArg₂ _ ?_ (sum_comm.trans ?_)) (sum_comm.trans ?_) <;> sring
  have i9 : HI (fun x => (mu*u x-ob' y x)*(f x-u x)) (∑ A∈range 4, cD A*t A*((∫ x, ob' (uc A) x*f x)-t A)) := by
    refine ((HI.sum (range 4) fun A => (((If (uc A)).sub ((S (uc A) p).of (b:=t A) (fun _ => rfl) (by rw [bf2]; exact sc fun _ => mul_comm ..)))).cm (cD A*t A)).sub (HI.sum' (range nM) fun a o => (O a (mem_range.1 o)).cm (vm nM c Nn a))).of (fun x => ?_) (by simp)
    --> x : Space
    --> ⊢ (mu * u x - ob' y x) * (f x - u x) = ∑ i ∈ range 4, cD i * t i * (ob' (uc i) x * f x - ob' (uc i) x * ob' p x) - ∑ i ∈ range nM, vm nM c Nn i * (ob' (ze i) x * (f x - u x))
    simp only [←mul_sub,←mul_assoc,←sum_mul,←ov]; rw [Y]
    --> ⊢ (mu * u x - ob' (fun q => mu * p q - vm 4 (fun A => cD A * t A) uc q + vm nM (vm nM c Nn) ze q) x) * (f x - u x) = ob' (vm 4 (fun a => cD a * t a) uc) x * (f x - ob' p x) - ob' (vm nM (vm nM c Nn) ze) x * (f x - u x)
    simp only [u,ob',lc,add_mul,sub_mul,sum_add_distrib,sum_sub_distrib,mul_assoc mu,←mul_sum]; ring
  have dg := G.2.1
  --> dg : ∀ (k : Fin 3), Dec (g k)
  have I := ((hs fun x => ∑ k, g k x^2/2+(Df x*f x^2+Vf x*f x^2+Zf x*f x^2-mu*f x^2)).sub (HI.sum (range 8) fun A => (hi (df.sq.cou (Rn A))).cm (Zn A))).1
  --> I : Integrable (fun x => ∑ k, g k x ^ 2 / 2 + (Df x * f x ^ 2 + Vf x * f x ^ 2 + Zf x * f x ^ 2 - mu * f x ^ 2) - ∑ i ∈ range 8, Zn i * (f x ^ 2 / √(r2 (Rn i) x))) volume
  have I := hi (I.congr (g:=fun x => ∑ k, g k x^2/2+(Df x+Vf x+Zf x-Vn x-mu)*f x^2) (.of_forall fun x => by
    --> x : Space
    --> ⊢ (fun x => ∑ k, g k x ^ 2 / 2 + (Df x * f x ^ 2 + Vf x * f x ^ 2 + Zf x * f x ^ 2 - mu * f x ^ 2) - ∑ i ∈ range 8, Zn i * (f x ^ 2 / √(r2 (Rn i) x))) x = … x
    have : ∑ A∈range 8, Zn A*(f x^2/√(r2 (Rn A) x))=Vn x*f x^2 := by rw [Vn,sum_mul]; /-> ⊢ ∑ A ∈ range 8, Zn A * (f x ^ 2 / √(r2 (Rn A) x)) = ∑ i ∈ range 8, Zn i * (1 / √(r2 (Rn i) x)) * f x ^ 2 -/ sring
    simp only [this]; /-> ⊢ … - Vn x * f x ^ 2 = … -/ ring))
  --> I : HI (fun x => ∑ k, g k x ^ 2 / 2 + (Df x + Vf x + Zf x - Vn x - mu) * f x ^ 2) (∫ (x : Space), ∑ k, g k x ^ 2 / 2 + (Df x + Vf x + Zf x - Vn x - mu) * f x ^ 2)
  refine ⟨_,I,?_⟩
  --> ⊢ 0 ≤ (∫ (x : Space), …) + … + …
  have k0 := F.f7.2.1
  --> k0 : 0 < ka
  have h := ((((((((I.sub i1).sub (i2.cm (3/2))).sub i3).add (i4.cm (1/2))).sub (i5 p)).sub i6).add ((((i7.add (i8.cm 2)).sub ((i5 y).cm 2)).add (S y y)).cm (1/ka))).add (i9.cm 2)).ae ((Ut0 F).mono fun x h => by
    --> x : Space;  h : Zf x ≤ Vn x  ⊢ (long)
    have a := sub_nonneg.2 h
    --> a : 0 ≤ Vn x - Zf x  ⊢ (long)
    have b := sub_nonneg.2 (V2l x)
    --> b : 0 ≤ V2 x - Vf x ^ 2  ⊢ (long)
    refine (by positivity : 0 ≤ (K x+Vf x*u x-ob' y x+ka*(f x-u x))^2/ka+(V2 x-Vf x^2)*u x^2/ka+(Vn x-Zf x)*(3*u x-f x)^2/2).trans_eq ?_
    simp only [Fin.sum_univ_three,kT,mu1,u]; generalize ∑ A∈range 8, Zn A*(eps/nl A)=E; generalize ∑ A∈range 8, Zn A*(e0*nl A)=E'; field_simp; /-> E E' : ℝ  ⊢ (long) -/ ring)
  --> h : 0 ≤ (∫ (x : Space), ∑ k, g k x ^ 2 / 2 + (Df x + Vf x + Zf x - Vn x - mu) * f x ^ 2) - v1 - 3 / 2 * v2 - 0 + 1 / 2 * 0 - bf nb HM p p - bf nb (fun p q => H0 (max p q) (min p q)) p p + 1 / ka * (bf nb TT p p + 2 * bf nb TV p p - 2 * bf nb HM p y + bf nb Sm y y) + 2 * ∑ A ∈ range 4, cD A * t A * ((∫ (x : Space), ob' (uc A) x * f x) - t A)
  have m := pbf F.f20 c
  --> m : 0 ≤ bf nM (fun a c => ∑ p ∈ range nb, chi a p * Y1 p c + 2 / ka * ∑ p ∈ range nb, chi a p * Y2 p c - 1 / ka * ∑ p ∈ range nb, Xi a p * Y3 p c + ∑ A ∈ range 4, cD A * (ux A a * ux A c) + ∑ r ∈ range nV, vB r a * vB r c) c c
  simp only [bfa,bfs,bfm,bfu nM 4,bfu nM nV,bfr] at m
  --> m : 0 ≤ bf nM (fun p q => ∑ p_1 ∈ range nb, chi p p_1 * Y1 p_1 q) c c + 2 / ka * bf nM (fun p q => ∑ p_1 ∈ range nb, chi p p_1 * Y2 p_1 q) c c - 1 / ka * bf nM (fun p q => ∑ p_1 ∈ range nb, Xi p p_1 * Y3 p_1 q) c c + ∑ x ∈ range 4, cD x * (∑ p ∈ range nM, c p * ux x p) ^ 2 + ∑ x ∈ range nV, (∑ p ∈ range nM, c p * vB x p) ^ 2
  have m : 0 ≤ bf nb H1 p p+2/ka*bf nb HM p y-1/ka*bf nb Sm y y+∑ A∈range 4, cD A*t A^2+∑ r∈range nV, (∑ a∈range nM, c a*vB r a)^2 := by simp only [p,y,bfv]; /-> ⊢ 0 ≤ bf nM (fun a b => bf nb H1 (chi a) (chi b)) c c + 2 / ka * bf nM (fun a b => bf nb HM (chi a) (Xi b)) c c - 1 / ka * bf nM (fun a b => bf nb Sm (Xi a) (Xi b)) c c + ∑ A ∈ range 4, cD A * t A ^ 2 + … -/ exact m
  have w (r) : ∫ x, ob' (om r) x*f x=∑ a∈range nM, c a*vB r a := by
    refine ((HI.sum' (range nM) fun a o => ((If (ze a)).of (fun _ => rfl) (hc a (mem_range.1 o))).cm (vv r a)).of (fun x => ?_) ?_).2
    --> x : Space  ⊢ ob' (om r) x * f x = ∑ i ∈ range nM, vv r i * (ob' (ze i) x * f x)
    · simp only [←mul_assoc,←sum_mul,←ov]; /-> ⊢ ob' (om r) x * f x = ob' (vm nM (vv r) ze) x * f x -/ rfl
    --> ⊢ ∑ a ∈ range nM, c a * vB r a = ∑ i ∈ range nM, vv r i * vm nM c Bm i
    · simp only [vB,vm,mul_sum]; rw [sum_comm]; /-> ⊢ ∑ y ∈ range nM, ∑ x ∈ range nM, c x * (Bm x y * vv r y) = ∑ i ∈ range nM, ∑ i_1 ∈ range nM, vv r i * (c i_1 * Bm i_1 i) -/ sring
  rw [show H1=fun p q => H0 (max p q) (min p q)+HM p q-1/ka*(TT p q+2*TV p q) by ext p q; rw [H1]; ring] at m
  --> m : 0 ≤ bf nb (fun p q => H0 (max p q) (min p q) + HM p q - 1 / ka * (TT p q + 2 * TV p q)) p p + 2 / ka * bf nb HM p y - 1 / ka * bf nb Sm y y + ∑ A ∈ range 4, cD A * t A ^ 2 + …
  simp only [bfa,bfs,bfm] at m
  --> m : 0 ≤ bf nb (fun p q => H0 (max p q) (min p q)) p p + bf nb HM p p - 1 / ka * (bf nb TT p p + 2 * bf nb TV p p) + 2 / ka * bf nb HM p y - 1 / ka * bf nb Sm y y + ∑ A ∈ range 4, cD A * t A ^ 2 + …
  have e : ∑ A∈range 4, (cD A*t A^2+2*(cD A*t A*((∫ x, ob' (uc A) x*f x)-t A))) ≤ ∑ A∈range 4, cD A*(∫ x, ob' (uc A) x*f x)^2 := sl fun A o => by
    --> A : ℕ;  o : A < 4
    --> ⊢ cD A * t A ^ 2 + 2 * (cD A * t A * ((∫ (x : Space), ob' (uc A) x * f x) - t A)) ≤ …
    linarith [mul_nonneg (F.f4 A o).1 (sq_nonneg ((∫ x, ob' (uc A) x*f x)-t A))]
  rw [sum_add_distrib,←mul_sum] at e
  --> e : ∑ x ∈ range 4, cD x * t x ^ 2 + 2 * ∑ i ∈ range 4, cD i * t i * ((∫ (x : Space), ob' (uc i) x * f x) - t i) ≤ …
  simp only [w]; /-> ⊢ 0 ≤ … + ∑ x ∈ range nV, (∑ a ∈ range nM, c a * vB x a) ^ 2 -/ linear_combination h+m+e+p1.le+3/2*p2.le
end W
end
end
section
open MeasureTheory Finset Function Numerics
open Real (exp exp_pos exp_add exp_le_exp)
open scoped Real
set_option maxHeartbeats 1000000
noncomputable section
namespace W
lemma geo {a:ℝ} (h:a<0) : HasSum (fun n:ℤ => exp (a*|(n:ℝ)|)) ((1+exp a)/(1-exp a)) := by
  have q := Real.exp_lt_one_iff.2 h
  --> q : rexp a < 1
  have g := hasSum_geometric_of_lt_one (exp_pos a).le q
  --> g : HasSum (fun n => rexp a ^ n) (1 - rexp a)⁻¹
  simp only [←Real.exp_nat_mul,mul_comm _ a] at g
  --> g : HasSum (fun n => rexp (a * ↑n)) (1 - rexp a)⁻¹
  have := HasSum.of_nat_of_neg (f:=fun n:ℤ => exp (a*|(n:ℝ)|)) (by simpa using g) (by simpa using g)
  --> this : HasSum (fun n => rexp (a * |↑n|)) ((1 - rexp a)⁻¹ + (1 - rexp a)⁻¹ - rexp (a * |↑0|))
  have q := sub_pos.2 q
  --> q : 0 < 1 - rexp a
  rwa [show (1+exp a)/(1-exp a)=(1-exp a)⁻¹+(1-exp a)⁻¹-exp (a*|((0:ℤ):ℝ)|) by simp; field_simp; /-> ⊢ 1 + rexp a = 1 + 1 - (1 - rexp a) -/ ring]
lemma theta (t:ℝ) (N) : ∑ i∈range N, exp (-((i:ℝ)-t)^2) ≤ TH := by
  have S : Summable fun n:ℤ => exp (-((n:ℝ)-t)^2) := ((geo (a:=-1) (by simp)).summable.mul_left (exp (|t|+1))).of_nonneg_of_le (fun _ => (exp_pos _).le) fun n => by
    --> n : ℤ  ⊢ rexp (-(↑n - t) ^ 2) ≤ rexp (|t| + 1) * rexp (-1 * |↑n|)
    rw [←exp_add,exp_le_exp]; /-> ⊢ -(↑n - t) ^ 2 ≤ |t| + 1 + -1 * |↑n| -/ nlinarith [abs_sub_abs_le_abs_sub (n:ℝ) t,sq_abs (n-t),sq_nonneg (|n-t|-1/2)]
  have a := S.sum_le_tsum ((range N).map Nat.castEmbedding) fun _ _ => (exp_pos _).le
  --> a : ∑ i ∈ map Nat.castEmbedding (range N), rexp (-(↑i - t) ^ 2) ≤ ∑' (i : ℤ), rexp (-(↑i - t) ^ 2)
  simp only [sum_map,Nat.castEmbedding_apply,Int.cast_natCast] at a
  --> a : ∑ x ∈ range N, rexp (-(↑x - t) ^ 2) ≤ ∑' (i : ℤ), rexp (-(↑i - t) ^ 2)
  refine a.trans ?_
  --> ⊢ ∑' (i : ℤ), rexp (-(↑i - t) ^ 2) ≤ TH
  have p := Real.pi_pos
  --> p : 0 < π
  have b := congrArg norm (Complex.tsum_exp_neg_quadratic (a:=π) p (Complex.I*t))
  --> b : ‖∑' (n : ℤ), Complex.exp (-↑π * ↑π * ↑n ^ 2 + 2 * ↑π * (Complex.I * ↑t) * ↑n)‖ = ‖1 / ↑π ^ (1 / 2) * ∑' (n : ℤ), Complex.exp (-↑π / ↑π * (↑n + Complex.I * (Complex.I * ↑t)) ^ 2)‖
  have c (n:ℤ) : Complex.exp (-π/π*(n+Complex.I*(Complex.I*t))^2)=(exp (-((n:ℝ)-t)^2):ℝ) := by
    simp [←mul_assoc,sub_eq_add_neg,neg_div]
  simp only [c,←Complex.ofReal_tsum,norm_mul,norm_div,Complex.norm_cpow_eq_rpow_re_of_pos p,Complex.norm_real,norm_one] at b
  --> b : … = 1 / π ^ (1 / 2).re * ‖∑' (a : ℤ), rexp (-(↑a - t) ^ 2)‖
  rw [show (1/2:ℂ).re=1/2 by simp,←Real.sqrt_eq_rpow] at b
  --> b : … = 1 / √π * ‖∑' (a : ℤ), rexp (-(↑a - t) ^ 2)‖
  have d := b.ge.trans (tsum_of_norm_bounded (geo (a:=-π*π) (by nlinarith)) fun n => by
    --> n : ℤ  ⊢ ‖Complex.exp (-↑π * ↑π * ↑n ^ 2 + 2 * ↑π * (Complex.I * ↑t) * ↑n)‖ ≤ rexp (-π * π * |↑n|)
    have : |(n:ℝ)| ≤ (n:ℝ)^2 := by rw [←sq_abs]; /-> ⊢ |↑n| ≤ |↑n| ^ 2 -/ exact_mod_cast Int.le_self_sq |n|
    rw [Complex.norm_exp,exp_le_exp]; simp [pow_two]; /-> ⊢ |↑n| ≤ ↑n * ↑n -/ nlinarith [mul_pos p p])
  --> d : 1 / √π * ‖∑' (a : ℤ), rexp (-(↑a - t) ^ 2)‖ ≤ (1 + rexp (-π * π)) / (1 - rexp (-π * π))
  rw [one_div,inv_mul_le_iff₀ (by positivity)] at d
  --> d : ‖∑' (a : ℤ), rexp (-(↑a - t) ^ 2)‖ ≤ √π * ((1 + rexp (-π * π)) / (1 - rexp (-π * π)))
  rw [TH,mul_div_assoc]; /-> ⊢ ∑' (i : ℤ), rexp (-(↑i - t) ^ 2) ≤ √π * ((1 + rexp (-π * π)) / (1 - rexp (-π * π))) -/ exact (le_abs_self _).trans d
lemma TH0 : 0<TH := lt_of_lt_of_le (by simp) (theta 0 1)
lemma th1 (l x y N) : ∑ i∈range N, g1 (ls l) (lz l i) x*g1 (ls l) (lz l i) y ≤ TH*exp (-(ls l/2)*(x-y)^2) := by
  have p := ls1 l
  --> p : 0 < ls l
  grw [←theta (1000+√(2*ls l)*(x+y)/2) N]; rw [sum_mul]; refine sl fun i _ => ?_
  --> i : ℕ;  x✝ : i < N
  --> ⊢ … ≤ rexp (-(↑i - (1000 + √(2 * ls l) * (x + y) / 2)) ^ 2) * rexp (-(ls l / 2) * (x - y) ^ 2)
  simp only [g1,s2,lz,←exp_add,exp_le_exp]
  --> ⊢ -ls l * (x - (↑i - 1000) / √(2 * ls l)) ^ 2 + -ls l * (y - (↑i - 1000) / √(2 * ls l)) ^ 2 ≤ -… + -(ls l / 2) * (x - y) ^ 2
  have q : 0<√(2*ls l) := by positivity
  have e : ls l=√(2*ls l)^2/2 := by rw [Real.sq_sqrt (by positivity)]; /-> ⊢ ls l = 2 * ls l / 2 -/ ring
  generalize √(2*ls l)=r at *
  --> r : ℝ;  q : 0 < r;  e : ls l = r ^ 2 / 2
  --> ⊢ -ls l * (x - (↑i - 1000) / r) ^ 2 + -ls l * (y - (↑i - 1000) / r) ^ 2 ≤ -(↑i - (1000 + r * (x + y) / 2)) ^ 2 + -(ls l / 2) * (x - y) ^ 2
  rw [e]; apply le_of_eq; field_simp; /-> ⊢ 2 * (-(r * x - (↑i - 1000)) ^ 2 + -(r * y - (↑i - 1000)) ^ 2) = -(2 * ↑i - (2 * 1000 + r * (x + y))) ^ 2 + -(r ^ 2 * (x - y) ^ 2) -/ ring
def lg (t:IX) := gs (ls t.1) fun k => lz t.1 (sel k t.2.1 t.2.2.1 t.2.2.2)
def em (t:IX) : IX := ⟨lv t.1,bo t.1 0+t.2.1,bo t.1 1+t.2.2.1,bo t.1 2+t.2.2.2⟩
def fg (t) := lg (em t)
lemma fg0 (t x) : 0 ≤ fg t x := (gs0 ..).le
def ci (A r:ℕ) : IX := ⟨cid A r 0,cid A r 1,cid A r 2,cid A r 3⟩
lemma cs1 (A r) : 0<cs A r := ls1 _
def cg (A r:ℕ) : O := mk (gs (cs A r) (cz A r)) (dgs (cs1 A r) _)
lemma cge (A r x) : fg (ci A r) x=(cg A r).f x := rfl
def oo (c:ℕ→ℝ) : O := mk _ (dob c)
lemma Vle (F:Facts) (x) (h:nF ≤ nJ) : Df x+Vf x+Zf x=∑ t∈LI nB bn, (dc t.1 t.2.1 t.2.2.1 t.2.2.2*fg t x-fm t.1 t.2.1 t.2.2.1 t.2.2.2/2*fg t x^2) := by
  have a : ∑ j∈range nJ, Dc (.inr j)*gs (Ds (.inr j)) (Dz (.inr j)) x= -Zf x-Vf x := by
    simp only [Dc,Ds,Dz,Sum.elim_inr,jc,sub_mul,neg_mul,sum_sub_distrib,sum_neg_distrib,ite_mul,zero_mul,←mem_range,sum_ite_mem,inter_eq_right.2 (range_mono h)]; /-> ⊢ -∑ x_1 ∈ range nJ, zf x_1 * gs (js x_1) (jz x_1) x - ∑ x_1 ∈ range nF, vf x_1 * gs (js x_1) (jz x_1) x = -Zf x - Vf x -/ rfl
  rw [Df,DK,sum_disjSum,a,show ∀ a b c:ℝ, a+(-b-c)+c+b=a by intros; ring,sLI,sLI,sum_range_add,←sum_add_distrib]
  refine sr fun B o => ?_
  --> B : ℕ;  o : B < nB  ⊢ (long)
  have d1 (k) : dn B k=bn B k := by rw [dn,if_pos (by omega),Nat.mod_eq_of_lt o]
  have d2 (f:ℕ→ℕ→ℕ→ℝ) (z:∀ i j l, fm B i j l=0 → f i j l=0) : ∑ i∈range (dn (nB+B) 0), ∑ j∈range (dn (nB+B) 1), ∑ l∈range (dn (nB+B) 2), f i j l=∑ i∈range (bn B 0), ∑ j∈range (bn B 1), ∑ l∈range (bn B 2), f i j l := by
    by_cases e:B<23
    --> e : B < 23
    · simp [dn,e,Nat.mod_eq_of_lt o]
    --> e : ¬B < 23
    rw [sr fun i a => sr fun j b => sr fun l c => z i j l ((F.f23 B o).resolve_left e i a j b l c)]
    --> ⊢ … = ∑ i ∈ range (bn B 0), ∑ i ∈ range (bn B 1), ∑ i ∈ range (bn B 2), 0
    simp [dn,e]
  rw [d2 _ fun i j l e => by simp [Dc,dc,e]]
  simp only [d1,←sum_add_distrib,Dc,Ds,Dz,Sum.elim_inl]
  --> ⊢ ∑ x_1 ∈ range (bn B 0), ∑ x_2 ∈ range (bn B 1), ∑ x_3 ∈ range (bn B 2), (dc B x_1 x_2 x_3 * gs (ds B) (fun k => dz B k (sel k x_1 x_2 x_3)) x + dc (nB + B) x_1 x_2 x_3 * gs (ds (nB + B)) (fun k => dz (nB + B) k (sel k x_1 x_2 x_3)) x) = ∑ x_1 ∈ range (bn B 0), ∑ x_2 ∈ range (bn B 1), ∑ x_3 ∈ range (bn B 2), (dc B x_1 x_2 x_3 * fg ⟨B, (x_1, x_2, x_3)⟩ x - fm B x_1 x_2 x_3 / 2 * fg ⟨B, (x_1, x_2, x_3)⟩ x ^ 2)
  refine sc fun i => sc fun j => sc fun l => ?_
  --> i j l : ℕ
  --> ⊢ dc B i j l * gs (ds B) (fun k => dz B k (sel k i j l)) x + dc (nB + B) i j l * gs (ds (nB + B)) (fun k => dz (nB + B) k (sel k i j l)) x = dc B i j l * fg ⟨B, (i, j, l)⟩ x - fm B i j l / 2 * fg ⟨B, (i, j, l)⟩ x ^ 2
  rw [dc.eq_1 (nB+B),if_neg (by omega),pow_two]
  --> ⊢ … + -fm (nB + B - nB) i j l / 2 * … = dc B i j l * fg ⟨B, (i, j, l)⟩ x - fm B i j l / 2 * (fg ⟨B, (i, j, l)⟩ x * fg ⟨B, (i, j, l)⟩ x)
  simp only [fg,lg,em,gs,←exp_add,ds,dz,r2e,Nat.add_mod_left,Nat.mod_eq_of_lt o,o,show ¬nB+B<nB by omega,if_true,if_false,sel0,sel1,sel2,Nat.add_sub_cancel_left]
  generalize (_+_+(x 2-_)^2:ℝ)=R; push_cast; /-> R : ℝ  ⊢ dc B i j l * rexp (-(ls (lv B) * 1) * R) + -fm B i j l / 2 * rexp (-(ls (lv B) * 2) * R) = dc B i j l * rexp (-ls (lv B) * R) - fm B i j l / 2 * rexp (-ls (lv B) * R + -ls (lv B) * R) -/ ring_nf
def up : Finset (Fin 30) := {i | i.1<15}
def sG (s:Finset (Fin 30)) (g:Space→ℝ) (x:X) := ∑ i∈s, g (x i)
lemma sum_le_sum_of_injOn {s t:Finset IX} {f g:IX→ℝ} (e:IX→IX) (i:Set.InjOn e s) (u:s.image e⊆t) (h:∀ x∈s, f x ≤ g (e x)) (n:∀ x∈t, x∉s.image e → 0 ≤ g x) : ∑ x∈s, f x ≤ ∑ x∈t, g x :=
  (sum_le_sum h).trans ((sum_image i).ge.trans (sum_le_sum_of_subset_of_nonneg u n))
variable (F:Facts)
include F
lemma kern {x y:Space} (h:x≠y) : ∑ t∈LI nB bn, lw (lv t.1)/TH^3*(fg t x*fg t y) ≤ 1/‖x-y‖ := by
  have T := TH0
  --> T : 0 < TH
  refine le_trans ?_ (rfl' (a:=fun l => ls l/2) (fun l => half_pos (ls1 l)) F.f0.1 F.f0.2 (norm_sub_pos_iff.2 h))
  --> ⊢ ∑ t ∈ LI nB bn, lw (lv t.fst) / TH ^ 3 * (fg t x * fg t y) ≤ rf 24 lw (fun l => ls l / 2) ‖x - y‖
  refine (sum_le_sum_of_injOn (t:=LI 24 fun _ _ => 2000) (g:=fun t => lw t.1/TH^3*(lg t x*lg t y)) em ?_ ?_ (fun _ _ => by exact le_rfl) fun t o _ => ?_).trans ?_
  --> ⊢ Set.InjOn em ↑(LI nB bn)
  · rintro ⟨B,i,j,l⟩ a ⟨C,p,q,r⟩ b e
    --> B i j l : ℕ;  a : ⟨B, (i, j, l)⟩ ∈ ↑(LI nB bn);  C p q r : ℕ;  b : ⟨C, (p, q, r)⟩ ∈ ↑(LI nB bn)
    --> e : em ⟨B, (i, j, l)⟩ = em ⟨C, (p, q, r)⟩  ⊢ ⟨B, (i, j, l)⟩ = ⟨C, (p, q, r)⟩
    simp [LI,em] at a b e ⊢
    --> a : B < nB ∧ i < bn B 0 ∧ j < bn B 1 ∧ l < bn B 2;  b : C < nB ∧ p < bn C 0 ∧ q < bn C 1 ∧ r < bn C 2
    --> e : lv B = lv C ∧ bo B 0 + i = bo C 0 + p ∧ bo B 1 + j = bo C 1 + q ∧ bo B 2 + l = bo C 2 + r
    --> ⊢ B = C ∧ i = p ∧ j = q ∧ l = r
    have := (F.f6 B a.1).2.2 C
    --> this : C < B → lv B ≠ lv C ∨ bo B 1 + bn B 1 ≤ bo C 1 ∨ bo C 1 + bn C 1 ≤ bo B 1 ∨ bo B 2 + bn B 2 ≤ bo C 2 ∨ bo C 2 + bn C 2 ≤ bo B 2
    have := (F.f6 C b.1).2.2 B
    --> this : B < C → lv C ≠ lv B ∨ bo C 1 + bn C 1 ≤ bo B 1 ∨ bo B 1 + bn B 1 ≤ bo C 1 ∨ bo C 2 + bn C 2 ≤ bo B 2 ∨ bo B 2 + bn B 2 ≤ bo C 2
    obtain rfl : B=C := by omega
    --> ⊢ B = B ∧ i = p ∧ j = q ∧ l = r
    omega
  --> ⊢ image em (LI nB bn) ⊆ LI 24 fun x x_1 => 2000
  · rw [image_subset_iff]; rintro ⟨B,i,j,l⟩ a
    --> B i j l : ℕ;  a : ⟨B, (i, j, l)⟩ ∈ LI nB bn  ⊢ em ⟨B, (i, j, l)⟩ ∈ LI 24 fun x x_1 => 2000
    simp only [LI,em,mem_sigma,mem_product,mem_range] at a ⊢
    --> a : B < nB ∧ i < bn B 0 ∧ j < bn B 1 ∧ l < bn B 2
    --> ⊢ lv B < 24 ∧ bo B 0 + i < 2000 ∧ bo B 1 + j < 2000 ∧ bo B 2 + l < 2000
    obtain ⟨_,k,-⟩ := F.f6 B a.1
    --> left✝ : lv B < 24;  k : ∀ k < 3, bo B k + bn B k ≤ 2000
    have := k 0 (by simp); have := k 1 (by simp); have := k 2 (by simp); /-> this✝¹ : bo B 0 + bn B 0 ≤ 2000;  this✝ : bo B 1 + bn B 1 ≤ 2000;  this : bo B 2 + bn B 2 ≤ 2000 -/ omega
  --> t : IX;  o : t ∈ LI 24 fun x x_1 => 2000;  x✝ : t ∉ image em (LI nB bn)
  --> ⊢ 0 ≤ lw t.fst / TH ^ 3 * (lg t x * lg t y)
  · exact mul_nonneg (div_nonneg (F.f0.1 t.1 (by simp only [LI,mem_sigma,mem_range] at o; exact o.1)) (by positivity)) (mul_pos (gs0 ..) (gs0 ..)).le
  --> ⊢ ∑ x_1 ∈ LI 24 fun x x_1 => 2000, lw x_1.fst / TH ^ 3 * (lg x_1 x * lg x_1 y) ≤ …
  rw [sLI]; generalize 2000=N; refine sl fun l o => ?_
  --> N l : ℕ;  o : l < 24
  --> ⊢ ∑ i ∈ range N, ∑ j ∈ range N, ∑ l_1 ∈ range N, lw ⟨l, (i, j, l_1)⟩.fst / TH ^ 3 * (lg ⟨l, (i, j, l_1)⟩ x * lg ⟨l, (i, j, l_1)⟩ y) ≤ lw l * rexp (-(fun l => ls l / 2) l * (‖x - y‖ * ‖x - y‖))
  have := mul_le_mul_of_nonneg_left (prod_le_prod (s:=univ) (fun k _ => sum_nonneg fun _ _ => mul_nonneg (g10 ..) (g10 ..)) fun k _ => th1 l (x k) (y k) N) (div_nonneg (F.f0.1 l o) (pow_pos T 3).le)
  --> this : lw l / TH ^ 3 * ∏ i, ∑ i_1 ∈ range N, g1 (ls l) (lz l i_1) (x.ofLp i) * g1 (ls l) (lz l i_1) (y.ofLp i) ≤ lw l / TH ^ 3 * ∏ i, TH * rexp (-(ls l / 2) * (x.ofLp i - y.ofLp i) ^ 2)
  refine le_of_eq_of_le ?_ (this.trans_eq ?_)
  --> ⊢ … = lw l / TH ^ 3 * ∏ i, ∑ i_1 ∈ range N, g1 (ls l) (lz l i_1) (x.ofLp i) * g1 (ls l) (lz l i_1) (y.ofLp i)
  · rw [Fin.prod_univ_three,mul_assoc,sum_mul_sum (range N),sum_mul_sum (range N)]; simp only [mul_sum,lg,gse,sel0,sel1,sel2]; sring
  --> ⊢ lw l / TH ^ 3 * ∏ i, TH * rexp (-(ls l / 2) * (x.ofLp i - y.ofLp i) ^ 2) = …
  · rw [nsub,Real.mul_self_sqrt (r20 ..)]; simp only [r2e,Fin.prod_univ_three,mul_add,exp_add,co0,co1,co2]; /-> ⊢ lw l / TH ^ 3 * (TH * rexp (-(ls l / 2) * (x.ofLp 0 - y.ofLp 0) ^ 2) * (TH * rexp (-(ls l / 2) * (x.ofLp 1 - y.ofLp 1) ^ 2)) * (TH * rexp (-(ls l / 2) * (x.ofLp 2 - y.ofLp 2) ^ 2))) = lw l * (rexp (-(ls l / 2) * (x.ofLp 0 - y.ofLp 0) ^ 2) * rexp (-(ls l / 2) * (x.ofLp 1 - y.ofLp 1) ^ 2) * rexp (-(ls l / 2) * (x.ofLp 2 - y.ofLp 2) ^ 2)) -/ field_simp
lemma scat (w:ℕ→ℕ→ℝ) (h:IX→ℝ) : ∑ t∈LI nB bn, (∑ A∈range 4, ∑ r∈range nr, if cid A r 0=t.1 ∧ cid A r 1=t.2.1 ∧ cid A r 2=t.2.2.1 ∧ cid A r 3=t.2.2.2 then w A r else 0)*h t=∑ A∈range 4, ∑ r∈range nr, w A r*h (ci A r) := by
  simp only [sum_mul,sum_comm (s:=LI _ _)]
  --> ⊢ ∑ x ∈ range 4, ∑ y ∈ range nr, ∑ x_1 ∈ LI nB bn, (if cid x y 0 = x_1.fst ∧ cid x y 1 = x_1.snd.1 ∧ cid x y 2 = x_1.snd.2.1 ∧ cid x y 3 = x_1.snd.2.2 then w x y else 0) * h x_1 = …
  refine sr fun A a => sr fun r b => ?_
  --> A : ℕ;  a : A < 4;  r : ℕ;  b : r < nr
  --> ⊢ ∑ x ∈ LI nB bn, (if cid A r 0 = x.fst ∧ cid A r 1 = x.snd.1 ∧ cid A r 2 = x.snd.2.1 ∧ cid A r 3 = x.snd.2.2 then w A r else 0) * h x = w A r * h (ci A r)
  obtain ⟨_,_,_,_,p,q⟩ := (F.f3 A a).2.2 r b
  --> left✝³ : 0 ≤ cw A r;  left✝² : 0 ≤ ct A r;  left✝¹ : 0 < la A r;  left✝ : 0 < sv A r r
  --> p : cid A r 0 < nB;  q : ∀ k < 3, cid A r (k + 1) < bn (cid A r 0) k
  rw [sum_eq_single_of_mem (ci A r)]
  --> ⊢ (if cid A r 0 = (ci A r).fst ∧ cid A r 1 = (ci A r).snd.1 ∧ cid A r 2 = (ci A r).snd.2.1 ∧ cid A r 3 = (ci A r).snd.2.2 then w A r else 0) * h (ci A r) = w A r * h (ci A r)
  · simp [ci]
  --> ⊢ ci A r ∈ LI nB bn
  · simp [LI,ci,p,q 0,q 1,q 2]
  --> ⊢ ∀ b ∈ LI nB bn, b ≠ ci A r → (if cid A r 0 = b.fst ∧ cid A r 1 = b.snd.1 ∧ cid A r 2 = b.snd.2.1 ∧ cid A r 3 = b.snd.2.2 then w A r else 0) * h b = 0
  · rintro ⟨B,i,j,l⟩ _ n; rw [if_neg,zero_mul]; /-> B i j l : ℕ;  a✝ : ⟨B, (i, j, l)⟩ ∈ LI nB bn;  n : ⟨B, (i, j, l)⟩ ≠ ci A r  ⊢ ¬(cid A r 0 = ⟨B, (i, j, l)⟩.fst ∧ cid A r 1 = ⟨B, (i, j, l)⟩.snd.1 ∧ cid A r 2 = ⟨B, (i, j, l)⟩.snd.2.1 ∧ cid A r 3 = ⟨B, (i, j, l)⟩.snd.2.2) -/ exact fun e => n (by simp [ci,e])
lemma ptw {x:X} (h:∀ i j, i≠j → x i≠x j) : ∑ i, (Df (x i)+Vf (x i)+Zf (x i))-∑ t∈LI nB bn, fm t.1 t.2.1 t.2.2.1 t.2.2.2*fc t.1 t.2.1 t.2.2.1 t.2.2.2^2/2+
    ∑ A∈range 4, ∑ r∈range nr, (cw A r*(sG up (fg (ci A r)) x*sG upᶜ (fg (ci A r)) x)+ep A/2*(wt A r*la A r)*sG univ (fg (ci A r)) x) ≤ Ve x := by
  have a : ∑ t∈LI nB bn, lw (lv t.1)/TH^3*(sG univ (fg t) x^2-∑ i, fg t (x i)^2)/2 ≤ Ve x := by
    rw [←sum_div,Ve]; gcongr ?_/_
    --> ⊢ ∑ i ∈ LI nB bn, lw (lv i.fst) / TH ^ 3 * (sG univ (fg i) x ^ 2 - ∑ i_1, fg i (x i_1) ^ 2) ≤ ∑ i, ∑ j, 1 / ‖x i - x j‖
    simp only [sG,pow_two,sum_mul_sum,←sum_sub_distrib,fun t i => (sum_erase_eq_sub (f:=fun j => fg t (x i)*fg t (x j)) (mem_univ i)).symm]
    --> ⊢ ∑ x_1 ∈ LI nB bn, lw (lv x_1.fst) / TH ^ 3 * ∑ x_2, ∑ x_3 ∈ univ.erase x_2, fg x_1 (x x_2) * fg x_1 (x x_3) ≤ ∑ i, ∑ j, 1 / ‖x i - x j‖
    simp only [mul_sum,sum_comm (s:=LI _ _)]
    --> ⊢ ∑ x_1, ∑ y ∈ univ.erase x_1, ∑ x_2 ∈ LI nB bn, lw (lv x_2.fst) / TH ^ 3 * (fg x_2 (x x_1) * fg x_2 (x y)) ≤ ∑ i, ∑ j, 1 / ‖x i - x j‖
    exact sum_le_sum fun i _ => (sum_le_sum fun j o => kern F (h i j (ne_of_mem_erase o).symm)).trans (sum_le_univ_sum_of_nonneg fun _ => by positivity)
  refine le_trans ?_ a
  --> ⊢ … ≤ ∑ t ∈ LI nB bn, lw (lv t.fst) / TH ^ 3 * (sG univ (fg t) x ^ 2 - ∑ i, fg t (x i) ^ 2) / 2
  simp only [Vle F _ F.f7.1]; simp only [sum_add_distrib]
  --> ⊢ ∑ x_1, ∑ t ∈ LI nB bn, (dc t.fst t.snd.1 t.snd.2.1 t.snd.2.2 * fg t (x x_1) - … / 2 * fg t (x x_1) ^ 2) - ∑ t ∈ LI nB bn, fm t.fst t.snd.1 t.snd.2.1 t.snd.2.2 * … / 2 + (∑ x_1 ∈ range 4, ∑ x_2 ∈ range nr, cw x_1 x_2 * (sG up (fg (ci x_1 x_2)) x * sG upᶜ (fg (ci x_1 x_2)) x) + ∑ x_1 ∈ range 4, ∑ x_2 ∈ range nr, ep x_1 / 2 * (wt x_1 x_2 * la x_1 x_2) * sG univ (fg (ci x_1 x_2)) x) ≤ …
  rw [←scat F cw fun t => sG up (fg t) x*sG upᶜ (fg t) x,←scat F _ fun t => sG univ (fg t) x,sum_comm,←sum_sub_distrib,←sum_add_distrib,←sum_add_distrib]
  refine sum_le_sum fun t o => ?_
  --> t : IX;  o : t ∈ LI nB bn
  --> ⊢ ∑ x_1, … - … + ((∑ A ∈ range 4, ∑ r ∈ range nr, if cid A r 0 = t.fst ∧ cid A r 1 = t.snd.1 ∧ cid A r 2 = t.snd.2.1 ∧ cid A r 3 = t.snd.2.2 then cw A r else 0) * (sG up (fg t) x * sG upᶜ (fg t) x) + (∑ A ∈ range 4, ∑ r ∈ range nr, if cid A r 0 = t.fst ∧ cid A r 1 = t.snd.1 ∧ cid A r 2 = t.snd.2.1 ∧ cid A r 3 = t.snd.2.2 then ep A / 2 * (wt A r * la A r) else 0) * sG univ (fg t) x) ≤ …
  simp only [LI,mem_sigma,mem_product,mem_range] at o
  --> o : t.fst < nB ∧ t.snd.1 < bn t.fst 0 ∧ t.snd.2.1 < bn t.fst 1 ∧ t.snd.2.2 < bn t.fst 2
  obtain ⟨p,q⟩ := F.f5 _ o.1 _ o.2.1 _ o.2.2.1 _ o.2.2.2
  --> p : 0 ≤ fm t.fst t.snd.1 t.snd.2.1 t.snd.2.2
  --> q : (fm t.fst t.snd.1 t.snd.2.1 t.snd.2.2 + ∑ A ∈ range 4, ∑ r ∈ range nr, if cid A r 0 = t.fst ∧ cid A r 1 = t.snd.1 ∧ cid A r 2 = t.snd.2.1 ∧ cid A r 3 = t.snd.2.2 then cw A r else 0) ≤ lw (lv t.fst) / TH ^ 3
  rw [sum_sub_distrib,←mul_sum,←mul_sum,dc,if_pos o.1,if_pos o.2,←sG]
  have c : 0 ≤ ∑ A∈range 4, ∑ r∈range nr, if cid A r 0=t.1 ∧ cid A r 1=t.2.1 ∧ cid A r 2=t.2.2.1 ∧ cid A r 3=t.2.2.2 then cw A r else 0 :=
    sum_nonneg fun A a => sum_nonneg fun r b => ite_nonneg ((F.f3 A (mem_range.1 a)).2.2 r (mem_range.1 b)).1 le_rfl
  have s (s) : ∑ i∈s, fg t (x i)^2 ≤ sG s (fg t) x^2 := sum_sq_le_sq_sum_of_nonneg fun _ _ => fg0 ..
  have u : 2*(sG up (fg t) x*sG upᶜ (fg t) x) ≤ sG univ (fg t) x^2-∑ i, fg t (x i)^2 := by
    rw [sG.eq_1 univ,←sum_add_sum_compl up,←sum_add_sum_compl up,←sG,←sG]; /-> ⊢ … ≤ (sG up (fg t) x + sG upᶜ (fg t) x) ^ 2 - (∑ i ∈ up, fg t (x i) ^ 2 + ∑ i ∈ upᶜ, fg t (x i) ^ 2) -/ linarith [s up,s upᶜ]
  linarith [mul_le_mul_of_nonneg_left u c,mul_le_mul_of_nonneg_right q (sub_nonneg.2 (s univ)),mul_nonneg p (sq_nonneg (sG univ (fg t) x-fc t.1 t.2.1 t.2.2.1 t.2.2.2))]
lemma iug {A} (a:A<4) {s} (h:0 ≤ s) (c) : HI (fun x => gs s c x*ob' (uc A) x^2) (ug A s (dd (uz A) c)/uN A) := by
  obtain ⟨p,q,_⟩ := F.f3 A a
  --> p : 0 < uN A;  q : ∀ i < 8, ui A i < nb ∧ ∀ k < 3, bz (ui A i) k = uz A k
  --> right✝ : ∀ r < nr, 0 ≤ cw A r ∧ 0 ≤ ct A r ∧ 0 < la A r ∧ 0 < sv A r r ∧ cid A r 0 < nB ∧ ∀ k < 3, cid A r (k + 1) < bn (cid A r 0) k
  have e (x) : ob' (uc A) x=(∑ i∈range 8, u0 A i*gs (ua A i) (uz A) x)/√(uN A) := by
    simp only [ob',lc,uc,sum_mul,sum_div,sum_comm (s:=range nb),ite_mul,zero_mul,sum_ite_eq]
    --> ⊢ (∑ x_1 ∈ range 8, if ui A x_1 ∈ range nb then un A x_1 * bg (ui A x_1) x else 0) = ∑ i ∈ range 8, u0 A i * gs (ua A i) (uz A) x / √(uN A)
    refine sr fun i o => ?_
    --> i : ℕ;  o : i < 8
    --> ⊢ (if ui A i ∈ range nb then un A i * bg (ui A i) x else 0) = u0 A i * gs (ua A i) (uz A) x / √(uN A)
    simp [q i o,bg,gse,un,ua]; /-> ⊢ u0 A i / √(uN A) * (g1 (ba (ui A i)) (uz A 0) (x.ofLp 0) * g1 (ba (ui A i)) (uz A 1) (x.ofLp 1) * g1 (ba (ui A i)) (uz A 2) (x.ofLp 2)) = u0 A i * (g1 (ba (ui A i)) (uz A 0) (x.ofLp 0) * g1 (ba (ui A i)) (uz A 1) (x.ofLp 1) * g1 (ba (ui A i)) (uz A 2) (x.ofLp 2)) / √(uN A) -/ ring
  refine ((HI.sum (range 8) fun i => HI.sum (range (i+1)) fun j => (iov (p:=ua A i+ua A j) (add_pos_of_pos_of_nonneg (pp1 _ _) h) (uz A) c).cm (uu A i j)).cm (uN A)⁻¹).of (fun x => ?_) (div_eq_inv_mul ..)
  --> x : Space
  --> ⊢ gs s c x * ob' (uc A) x ^ 2 = (uN A)⁻¹ * ∑ i ∈ range 8, ∑ i_1 ∈ range (i + 1), uu A i i_1 * (gs (ua A i + ua A i_1) (uz A) x * gs s c x)
  rw [e,div_pow,Real.sq_sqrt p.le,pow_two,sum_mul_sum,←tri _ _ fun _ _ => mul_comm ..]
  --> ⊢ gs s c x * ((∑ i ∈ range 8, ∑ j ∈ range (i + 1), ↑(tw i j) * (u0 A i * gs (ua A i) (uz A) x * (u0 A j * gs (ua A j) (uz A) x))) / uN A) = …
  simp only [sum_div,mul_sum,uu,gs,neg_add,add_mul,exp_add]; /-> ⊢ ∑ x_1 ∈ range 8, ∑ i ∈ range (x_1 + 1), rexp (-s * r2 c x) * (↑(tw x_1 i) * (u0 A x_1 * rexp (-ua A x_1 * r2 (uz A) x) * (u0 A i * rexp (-ua A i * r2 (uz A) x))) / uN A) = ∑ x_1 ∈ range 8, ∑ i ∈ range (x_1 + 1), (uN A)⁻¹ * (↑(tw x_1 i) * (u0 A x_1 * u0 A i) * (rexp (-ua A x_1 * r2 (uz A) x) * rexp (-ua A i * r2 (uz A) x) * rexp (-s * r2 c x))) -/ sring
lemma coreA {A} (a:A<4) {s t f} (h:Disjoint s t) (p:AS s f) (q:AS t f) (N:IP f f=1) :
    cc A-2*cD A+cD A*(IP f (No s (oo (uc A)) (oo (uc A)) f)+IP f (No t (oo (uc A)) (oo (uc A)) f)) ≤ ∑ r∈range nr, (cw A r*IP f (Go s (cg A r) (Go t (cg A r) f))+ep A*(wt A r*la A r)*IP f (Go s (cg A r) f)) := by
  obtain ⟨u,_,v⟩ := F.f3 A a
  --> u : 0 < uN A;  left✝ : ∀ i < 8, ui A i < nb ∧ ∀ k < 3, bz (ui A i) k = uz A k
  --> v : ∀ r < nr, 0 ≤ cw A r ∧ 0 ≤ ct A r ∧ 0 < la A r ∧ 0 < sv A r r ∧ cid A r 0 < nB ∧ ∀ k < 3, cid A r (k + 1) < bn (cid A r 0) k
  obtain ⟨_,c1,c2,c3,c4⟩ := F.f4 A a
  --> left✝ : 0 ≤ cD A;  c1 : cc A < cD A;  c2 : 0 < cT A;  c3 : 1 / cT A ≤ 2 * cD A - cc A
  --> c4 : cc A + cT A * ∑ r ∈ range nr, ∑ t ∈ range (r + 1), ↑(tw r t) * (wt A r * wt A t * sv A r t ^ 2) + ((1 + ep A) ^ 2 + 1) / (cD A - cc A) * ∑ r ∈ range nr, ∑ t ∈ range (r + 1), ↑(tw r t) * (wt A r * la A r * (wt A t * la A t) * sv A r t) ≤ ∑ r ∈ range nr, wt A r * la A r ^ 2 * (2 - ct A r + ep A)
  have S (k j) : sv0 A k j=ip (ml (cg A k) (oo (uc A))) (ml (cg A j) (oo (uc A)))-la A k*la A j := by
    have o : 0<cs A k+cs A j := add_pos (ls1 _) (ls1 _)
    refine congrArg (·-_) ((mul_div_assoc ..).trans (((iug F a o.le (mid (cs A k) (cs A j) (cz A k) (cz A j))).cm (exp (-(cs A k*cs A j/(cs A k+cs A j))*dd (cz A k) (cz A j)))).eq (hip _ _) fun x => ?_))
    --> x : Space
    --> ⊢ rexp (-(cs A k * cs A j / (cs A k + cs A j)) * dd (cz A k) (cz A j)) * (gs (cs A k + cs A j) (mid (cs A k) (cs A j) (cz A k) (cz A j)) x * ob' (uc A) x ^ 2) = DF.f (ml (cg A k) (oo (uc A))) x * DF.f (ml (cg A j) (oo (uc A))) x
    rw [←mul_assoc,←gmul o]; simp only [ml,cg,oo,mkf]; /-> ⊢ gs (cs A k) (cz A k) x * gs (cs A j) (cz A j) x * ob' (uc A) x ^ 2 = gs (cs A k) (cz A k) x * ob' (uc A) x * (gs (cs A j) (cz A j) x * ob' (uc A) x) -/ ring
  have Sc (k j) : sv0 A k j=sv0 A j k := by rw [S,S,ipc,mul_comm]
  have d (r) : sv A r r=sv0 A r r := if_pos (by simp)
  refine core ?_ h p q N _ (cw A) (ct A) (wt A) (la A) (sv0 A) (cg A) (cT A) _ _ _ (fun _ _ => (gs0 ..).le) (fun _ => rfl) (fun k => ?_) S (fun k o => ?_) (by simp only [ep,d]) c1 c2 c3 ?_
  --> ⊢ (ip (oo (uc A))) (oo (uc A)) = 1
  · exact ((hip _ _).eq (iug F a le_rfl (uz A)) fun x => by simp [oo,gs,pow_two]).trans (by rw [show dd (uz A) (uz A)=0 by simp [dd,sq2]]; /-> ⊢ ug A 0 0 / uN A = 1 -/ exact div_self u.ne')
  --> k : ℕ  ⊢ (ip (oo (uc A))) (ml (cg A k) (oo (uc A))) = la A k
  · exact (hip _ _).eq (iug F a (s:=cs A k) (ls1 _).le (cz A k)) fun x => by simp only [ml,cg,oo,mkf]; /-> x : Space  ⊢ ob' (uc A) x * (gs (cs A k) (cz A k) x * ob' (uc A) x) = gs (cs A k) (cz A k) x * ob' (uc A) x ^ 2 -/ ring
  --> k : ℕ;  o : k ∈ range nr  ⊢ 0 ≤ cw A k ∧ 0 ≤ ct A k ∧ 0 < la A k ∧ 0 < sv0 A k k
  · have := v k (mem_range.1 o); rw [d] at this; /-> this : 0 ≤ cw A k ∧ 0 ≤ ct A k ∧ 0 < la A k ∧ 0 < sv0 A k k ∧ cid A k 0 < nB ∧ ∀ k_1 < 3, cid A k (k_1 + 1) < bn (cid A k 0) k_1 -/ tauto
  --> ⊢ cc A + cT A * ∑ k ∈ range nr, ∑ j ∈ range nr, wt A k * wt A j * sv0 A k j ^ 2 + ((1 + ep A) ^ 2 + 1) / (cD A - cc A) * ∑ k ∈ range nr, ∑ j ∈ range nr, wt A k * la A k * (wt A j * la A j) * sv0 A k j ≤ ∑ k ∈ range nr, wt A k * la A k ^ 2 * (2 - ct A k + ep A)
  rw [←tri _ _ fun i j => by rw [Sc]; ring,←tri nr _ fun i j => by rw [Sc]; /-> i j : ℕ  ⊢ wt A i * la A i * (wt A j * la A j) * sv0 A j i = wt A j * la A j * (wt A i * la A i) * sv0 A j i -/ ring]
  --> ⊢ cc A + cT A * ∑ i ∈ range nr, ∑ j ∈ range (i + 1), ↑(tw i j) * (wt A i * wt A j * sv0 A i j ^ 2) + … * ∑ i ∈ range nr, ∑ j ∈ range (i + 1), ↑(tw i j) * (wt A i * la A i * (wt A j * la A j) * sv0 A i j) ≤ …
  simpa +contextual only [sv,←mem_range,if_true] using c4
lemma lower {ψ} (h:(molecule 30 15 nuclei).IsState ψ) : Elo ≤ (molecule 30 15 nuclei).energy ψ := by
  obtain ⟨s,c,P,N⟩ := h
  --> s : ContDiff ℝ (↑⊤) ψ;  c : HasCompactSupport ψ;  P : (molecule 30 15 nuclei).Allowed ψ
  --> N : ∫ (x : Fin 30 → Space), ψ x ^ 2 = 1
  have d := Dec.cs s.continuous c
  --> d : Dec ψ
  have D := fun i k => dcs s c (eX i k)
  --> D : ∀ (i : Fin 30) (k : Fin 3), Dec fun x => (fderiv ℝ ψ x) (eX i k)
  let f : H := mk ψ d
  have n : HI (fun x => ψ x^2) 1 := ⟨d.sq.ig,N⟩
  have N : IP f f=1 := (hIP f f).eq n fun x => (pow_two _).symm
  have A1 : AS up f := fun i a j b e => P i j e (by simp [up] at a b; /-> i j : Fin 30;  e : i ≠ j;  a : ↑i < 15;  b : ↑j < 15  ⊢ ↑i < 15 ↔ ↑j < 15 -/ omega)
  have A2 : AS upᶜ f := fun i a j b e => P i j e (by simp [up] at a b; /-> i j : Fin 30;  e : i ≠ j;  a : 15 ≤ ↑i;  b : 15 ≤ ↑j  ⊢ ↑i < 15 ↔ ↑j < 15 -/ omega)
  have V (i) := hx (fun x => (Df (x i)+Vf (x i)+Zf (x i))*ψ x^2) (d.sq.at ((dDf.add dVf).add dZf) i)
  --> V : ∀ (i : Fin 30), HI (fun x => (Df (x i) + Vf (x i) + Zf (x i)) * ψ x ^ 2) (∫ (x : X), (Df (x i) + Vf (x i) + Zf (x i)) * ψ x ^ 2)
  let E := fun i c => IP f (Eo i (oo c) (oo c) f)
  have o (i) := slnn i ((((((HI.sum univ fun k => (hx _ (D i k).sq).cm (1/2)).add (V i)).sub (hi (d.sq.vn i))).sub (n.cm mu)).add (HI.sum (range 4) fun A => (hIP f (Eo i (oo (uc A)) (oo (uc A)) f)).cm (cD A))).add (HI.sum (range nV) fun r => hIP f (Eo i (oo (om r)) (oo (om r)) f))) fun x => by
    --> i : Fin 30;  x : Fin 30 → Space  ⊢ (long)
    have G : Gr (fun y => ψ (update x i y)) fun k y => fderiv ℝ ψ (update x i y) (eX i k) := ⟨d.sl x i,fun k => (D i k).sl x i,fun k y => by
      --> k : Fin 3;  y : Space
      --> ⊢ HasDerivAt (fun t => (fun y => ψ (update x i y)) (y + t • ev k)) ((fun k y => (fderiv ℝ ψ (update x i y)) (eX i k)) k y) 0
      have e (t:ℝ) : update x i (y+t•ev k)=update x i y+t•eX i k := by ext1 j; /-> j : Fin 30  ⊢ update x i (y + t • ev k) j = (update x i y + t • eX i k) j -/ by_cases e:j=i <;> simp [eX,e]
      simp only [e]; /-> ⊢ HasDerivAt (fun t => ψ (update x i y + t • eX i k)) ((fderiv ℝ ψ (update x i y)) (eX i k)) 0 -/ exact lined (s.differentiable (by simp)) _ _⟩
    obtain ⟨v,a,b⟩ := oneb F G
    --> v : ℝ
    --> a : HI (fun x_1 => ∑ k, (fderiv ℝ ψ (update x i x_1)) (eX i k) ^ 2 / 2 + (Df x_1 + Vf x_1 + Zf x_1 - Vn x_1 - mu) * ψ (update x i x_1) ^ 2) v
    --> b : 0 ≤ v + ∑ A ∈ range 4, cD A * (∫ (x_1 : Space), ob' (uc A) x_1 * ψ (update x i x_1)) ^ 2 + ∑ r ∈ range nV, (∫ (x_1 : Space), ob' (om r) x_1 * ψ (update x i x_1)) ^ 2
    --> ⊢ (long)
    have e (c) : HI (fun y => f.f (update x i y)*(Eo i (oo c) (oo c) f).f (update x i y)) ((∫ y, ob' c y*ψ (update x i y))^2) :=
      ((hs _ ((dob c).mul G.1)).cm _).of (fun y => by simp only [Ef,update_self,update_idem,f,oo,mkf]; ring) (pow_two _)
    exact b.trans_eq (((a.add (HI.sum _ fun A => (e (uc A)).cm (cD A))).add (HI.sum _ fun r => e (om r))).of (fun y => by simp only [update_self,Fin.sum_univ_three]; ring) rfl).2.symm
  --> o : ∀ (i : Fin 30), 0 ≤ (((∑ i_1, 1 / 2 * ∫ (x : X), (fderiv ℝ ψ x) (eX i i_1) ^ 2) + ∫ (x : X), (Df (x i) + Vf (x i) + Zf (x i)) * ψ x ^ 2) - ∫ (x : X), Vn (x i) * ψ x ^ 2) - mu * 1 + ∑ i_1 ∈ range 4, cD i_1 * (IP f) ((Eo i (oo (uc i_1)) (oo (uc i_1))) f) + ∑ i_1 ∈ range nV, (IP f) ((Eo i (oo (om i_1)) (oo (om i_1))) f)
  have o := sum_nonneg (s:=univ) fun i _ => o i
  --> o : 0 ≤ ∑ i, (… + …)
  have sp (a) : ∑ i, IP f (Eo i a a f)=IP f (No up a a f)+IP f (No upᶜ a a f) := by simp only [Nq,map_sum,sum_add_sum_compl]
  simp only [sum_add_distrib,sum_sub_distrib] at o
  --> o : 0 ≤ (((∑ x, ∑ i, 1 / 2 * ∫ (x_1 : X), (fderiv ℝ ψ x_1) (eX x i) ^ 2) + ∑ x, ∫ (x_1 : X), (Df (x_1 x) + Vf (x_1 x) + Zf (x_1 x)) * ψ x_1 ^ 2) - ∑ x, ∫ (x_1 : X), Vn (x_1 x) * ψ x_1 ^ 2) - ∑ x, mu * 1 + ∑ x, ∑ i ∈ range 4, cD i * (IP f) ((Eo x (oo (uc i)) (oo (uc i))) f) + ∑ x, ∑ i ∈ range nV, (IP f) ((Eo x (oo (om i)) (oo (om i))) f)
  simp only [sum_comm (t:=range _),←mul_sum,sp,sum_const,card_univ,Fintype.card_fin,nsmul_eq_mul] at o
  --> o : 0 ≤ (((1 / 2 * ∑ i, ∑ i_1, ∫ (x : X), (fderiv ℝ ψ x) (eX i i_1) ^ 2) + …) - …) - mu * (↑30 * 1) + ∑ x ∈ range 4, cD x * ((IP f) ((No up (oo (uc x)) (oo (uc x))) f) + (IP f) ((No upᶜ (oo (uc x)) (oo (uc x))) f)) + ∑ x ∈ range nV, ((IP f) ((No up (oo (om x)) (oo (om x))) f) + (IP f) ((No upᶜ (oo (om x)) (oo (om x))) f))
  have p : ∑ r∈range nV, (IP f (No up (oo (om r)) (oo (om r)) f)+IP f (No upᶜ (oo (om r)) (oo (om r)) f)) ≤ 2*∑ r∈range nV, bf nb Sm (om r) (om r) := by
    rw [mul_sum]; refine sl fun r _ => ?_
    --> r : ℕ;  x✝ : r < nV  ⊢ … + … ≤ 2 * bf nb Sm (om r) (om r)
    grw [pauli A1,pauli A2]; rw [N,show ip (oo (om r)) (oo (om r))=_ from (ibf1 iSm nb (om r) (om r)).2]; /-> ⊢ bf nb Sm (om r) (om r) * 1 + bf nb Sm (om r) (om r) * 1 ≤ 2 * bf nb Sm (om r) (om r) -/ linarith
  have ae : ∀ᵐ x:X, ∀ i j, i≠j → x i≠x j := by
    simp only [ae_all_iff]; intro i j e
    --> i j : Fin 30;  e : i ≠ j  ⊢ ∀ᵐ (a : X), a i ≠ a j
    have := Measure.addHaar_submodule (volume:Measure X) (LinearMap.eqLocus (LinearMap.proj (R:=ℝ) (φ:=fun _:Fin 30 => Space) i) (LinearMap.proj j)) fun h => by
      --> h : (LinearMap.proj i).eqLocus (LinearMap.proj j) = ⊤  ⊢ False
      have := Submodule.eq_top_iff'.1 h (eX i 0)
      --> this : eX i 0 ∈ (LinearMap.proj i).eqLocus (LinearMap.proj j)
      simp [eX,e.symm,ev] at this
    --> this : volume ↑((LinearMap.proj i).eqLocus (LinearMap.proj j)) = 0
    exact measure_eq_zero_iff_ae_notMem.1 this
  let Y := fun s t A r => cw A r*IP f (Go s (cg A r) (Go t (cg A r) f))+ep A*(wt A r*la A r)*IP f (Go s (cg A r) f)
  have y (s t A r) : HI _ (Y s t A r) := ((hIP _ _).cm _).add ((hIP _ _).cm _)
  --> y : ∀ (s t : Finset (Fin 30)) (A r : ℕ), HI (fun x => cw A r * (DF.f f x * DF.f (Go s (cg A r) (Go t (cg A r) f)) x) + ep A * (wt A r * la A r) * (DF.f f x * DF.f (Go s (cg A r) f) x)) (Y s t A r)
  have z (A r) : HI (fun x => (cw A r*(sG up (fg (ci A r)) x*sG upᶜ (fg (ci A r)) x)+ep A/2*(wt A r*la A r)*sG univ (fg (ci A r)) x)*ψ x^2) _ := (((y up upᶜ A r).add (y upᶜ up A r)).cm (1/2)).of (fun x => by
    --> A r : ℕ;  x : X
    --> ⊢ (cw A r * (sG up (fg (ci A r)) x * sG upᶜ (fg (ci A r)) x) + ep A / 2 * (wt A r * la A r) * sG univ (fg (ci A r)) x) * ψ x ^ 2 = 1 / 2 * (cw A r * (DF.f f x * DF.f (Go up (cg A r) (Go upᶜ (cg A r) f)) x) + ep A * (wt A r * la A r) * (DF.f f x * DF.f (Go up (cg A r) f) x) + (cw A r * (DF.f f x * DF.f (Go upᶜ (cg A r) (Go up (cg A r) f)) x) + ep A * (wt A r * la A r) * (DF.f f x * DF.f (Go upᶜ (cg A r) f) x)))
    simp only [sG,cge,Go,fsum,Mf,←sum_mul,←sum_add_sum_compl up,f,mkf]; ring) rfl
  --> z : ∀ (A r : ℕ), HI (fun x => (cw A r * (sG up (fg (ci A r)) x * sG upᶜ (fg (ci A r)) x) + ep A / 2 * (wt A r * la A r) * sG univ (fg (ci A r)) x) * ψ x ^ 2) (1 / 2 * (Y up upᶜ A r + Y upᶜ up A r))
  have q := ((hi d.sq.ve).sub (((HI.sum univ V).sub (n.cm (∑ t∈LI nB bn, fm t.1 t.2.1 t.2.2.1 t.2.2.2*fc t.1 t.2.1 t.2.2.1 t.2.2.2^2/2))).add (HI.sum (range 4) fun A => HI.sum (range nr) (z A)))).ae (ae.mono fun x h => by
    --> x : X;  h : ∀ (i j : Fin 30), i ≠ j → x i ≠ x j
    --> ⊢ 0 ≤ Ve x * ψ x ^ 2 - (∑ i, (Df (x i) + Vf (x i) + Zf (x i)) * ψ x ^ 2 - (∑ t ∈ LI nB bn, fm t.fst t.snd.1 t.snd.2.1 t.snd.2.2 * fc t.fst t.snd.1 t.snd.2.1 t.snd.2.2 ^ 2 / 2) * ψ x ^ 2 + ∑ i ∈ range 4, ∑ i_1 ∈ range nr, (cw i i_1 * (sG up (fg (ci i i_1)) x * sG upᶜ (fg (ci i i_1)) x) + ep i / 2 * (wt i i_1 * la i i_1) * sG univ (fg (ci i i_1)) x) * ψ x ^ 2)
    simp only [←sum_mul]; /-> ⊢ 0 ≤ Ve x * ψ x ^ 2 - ((∑ i, (Df (x i) + Vf (x i) + Zf (x i))) * ψ x ^ 2 - … + (∑ i ∈ range 4, ∑ i_1 ∈ range nr, …) * ψ x ^ 2) -/ linarith [mul_le_mul_of_nonneg_right (ptw F h) (sq_nonneg (ψ x))])
  --> q : 0 ≤ (∫ (x : X), Ve x * ψ x ^ 2) - ((∑ i, ∫ (x : X), (Df (x i) + Vf (x i) + Zf (x i)) * ψ x ^ 2) - (∑ t ∈ LI nB bn, fm t.fst t.snd.1 t.snd.2.1 t.snd.2.2 * fc t.fst t.snd.1 t.snd.2.1 t.snd.2.2 ^ 2 / 2) * 1 + ∑ i ∈ range 4, ∑ i_1 ∈ range nr, 1 / 2 * (Y up upᶜ i i_1 + Y upᶜ up i i_1))
  have r : ∑ A∈range 4, (cc A-2*cD A+cD A*(IP f (No up (oo (uc A)) (oo (uc A)) f)+IP f (No upᶜ (oo (uc A)) (oo (uc A)) f))) ≤ ∑ A∈range 4, ∑ r∈range nr, 1/2*(Y up upᶜ A r+Y upᶜ up A r) := sl fun A a => by
    --> A : ℕ;  a : A < 4
    --> ⊢ cc A - 2 * cD A + cD A * ((IP f) ((No up (oo (uc A)) (oo (uc A))) f) + (IP f) ((No upᶜ (oo (uc A)) (oo (uc A))) f)) ≤ ∑ r ∈ range nr, 1 / 2 * (Y up upᶜ A r + Y upᶜ up A r)
    rw [←mul_sum,sum_add_distrib]; simp only [Y]; /-> ⊢ … ≤ 1 / 2 * (∑ x ∈ range nr, (cw A x * (IP f) (Go up (cg A x) (Go upᶜ (cg A x) f)) + ep A * (wt A x * la A x) * (IP f) (Go up (cg A x) f)) + ∑ x ∈ range nr, (cw A x * (IP f) (Go upᶜ (cg A x) (Go up (cg A x) f)) + ep A * (wt A x * la A x) * (IP f) (Go upᶜ (cg A x) f))) -/ linarith [coreA F a disjoint_compl_right A1 A2 N,coreA F a disjoint_compl_left A2 A1 N]
  rw [sum_add_distrib] at r
  --> r : ∑ x ∈ range 4, (cc x - 2 * cD x) + ∑ x ∈ range 4, cD x * ((IP f) ((No up (oo (uc x)) (oo (uc x))) f) + (IP f) ((No upᶜ (oo (uc x)) (oo (uc x))) f)) ≤ …
  simp only [sLI] at q; unfold bf at p; push_cast at o
  --> o : 0 ≤ … - mu * (30 * 1) + … + …
  --> p : … ≤ 2 * ∑ r ∈ range nV, ∑ p ∈ range nb, om r p * ∑ q ∈ range nb, Sm p q * om r q
  --> q : 0 ≤ (∫ (x : X), Ve x * ψ x ^ 2) - (… - (∑ x ∈ range nB, ∑ x_1 ∈ range (bn x 0), ∑ x_2 ∈ range (bn x 1), ∑ x_3 ∈ range (bn x 2), fm x x_1 x_2 x_3 * fc x x_1 x_2 x_3 ^ 2 / 2) * 1 + …)
  rw [Particles.energy,(ene d D).2,n.2,sum_sub_distrib,←sum_div,Elo]; /-> ⊢ Enn + 30 * mu - 2 * ∑ r ∈ range nV, ∑ p ∈ range nb, om r p * ∑ q ∈ range nb, Sm p q * om r q + ∑ A ∈ range 4, (cc A - 2 * cD A) - ∑ B ∈ range nB, ∑ i ∈ range (bn B 0), ∑ j ∈ range (bn B 1), ∑ l ∈ range (bn B 2), fm B i j l * fc B i j l ^ 2 / 2 ≤ (((∑ i, ∑ k, ∫ (x : X), (fderiv ℝ ψ x) (eX i k) ^ 2) / 2 - ∑ x, ∫ (x_1 : X), Vn (x_1 x) * ψ x_1 ^ 2) + ∫ (x : X), Ve x * ψ x ^ 2) + Enn * 1 -/ linarith
lemma both {a b} (p:a ≤ Elo) (q:Eup<b) : Claim a ∧ ¬Claim b := by
  obtain ⟨g,s,e⟩ := upper F.f21 q
  --> g : (Fin 30 → Space) → ℝ;  s : (molecule 30 15 nuclei).IsState g
  --> e : (molecule 30 15 nuclei).energy g < b
  have l : a∈lowerBounds ((molecule 30 15 nuclei).energy '' {ψ | (molecule 30 15 nuclei).IsState ψ}) := by
    rintro _ ⟨ψ,h,rfl⟩; /-> ψ : (Fin 30 → Space) → ℝ;  h : ψ ∈ {ψ | (molecule 30 15 nuclei).IsState ψ}  ⊢ a ≤ (molecule 30 15 nuclei).energy ψ -/ exact p.trans (lower F h)
  exact ⟨le_csInf ⟨_,g,s,rfl⟩ l,((csInf_le ⟨a,l⟩ ⟨g,s,rfl⟩).trans_lt e).not_ge⟩
end W
end
end
theorem main : Facts → Claim (-220.6182) ∧ ¬Claim (-204.4633) :=
  fun F => W.both F F.f22.1 F.f22.2
```
